# Müller energy of CH₂BBe₂: bounds proved in Lean

## Problem

I want rigorous lower and upper bounds on the Müller energy of a model transition state for passing a hydrogen atom from BH to CHBe₂, in hartree. The functional is Hartree-Fock's, with the density matrix in its exchange term replaced by its operator square root. I mean the infimum over all one-electron density matrices that are the same for both spins, with occupations between 0 and 1 that add up to 21. The model is nonrelativistic, with no basis set. The nuclei are fixed points, and the energy includes their repulsion. The Lean file below gives their positions in bohr.

## Result

The exact value is between -97.4524 and -93.9335. The bounds differ by 3.6% of the size of the lower one.

## The claim in Lean 4

```lean
import Mathlib

open MeasureTheory

abbrev Space := EuclideanSpace ℝ (Fin 3)

/-- `N` quantum particles: their masses, their potential energy, and a condition on their wave function. -/
structure Particles (N : ℕ) where
  mass : Fin N → ℝ
  potential : (Fin N → Space) → ℝ
  Allowed : ((Fin N → Space) → ℝ) → Prop

def Particles.IsState {N : ℕ} (S : Particles N) (ψ : (Fin N → Space) → ℝ) : Prop :=
  ContDiff ℝ (⊤ : ℕ∞) ψ ∧ HasCompactSupport ψ ∧ S.Allowed ψ ∧ ∫ x, ψ x ^ 2 = 1

noncomputable def kinetic {N : ℕ} (mass : Fin N → ℝ) (ψ : (Fin N → Space) → ℝ)
    (x : Fin N → Space) : ℝ :=
  ∑ i, ∑ k, fderiv ℝ ψ x (Pi.single i (EuclideanSpace.single k 1)) ^ 2 / (2 * mass i)

noncomputable def Particles.energy {N : ℕ} (S : Particles N) (ψ : (Fin N → Space) → ℝ) : ℝ :=
  ∫ x, (kinetic S.mass ψ x + S.potential x * ψ x ^ 2)

noncomputable def Particles.groundEnergy {N : ℕ} (S : Particles N) : ℝ :=
  sInf (S.energy '' {ψ | S.IsState ψ})

/-- The Pauli principle for electrons, of which the first `up` have spin up and the rest spin down. -/
def Pauli {N : ℕ} (up : ℕ) (ψ : (Fin N → Space) → ℝ) : Prop :=
  ∀ i j : Fin N, i ≠ j → (i.val < up ↔ j.val < up) → ∀ x, ψ (x ∘ Equiv.swap i j) = -ψ x

/-- The Coulomb energy of electrons at `x`, among nuclei given as (charge, position). -/
noncomputable def coulomb {N : ℕ} (nuclei : List (ℝ × Space)) (x : Fin N → Space) : ℝ :=
  ∑ i, ((∑ j ∈ Finset.Iio i, 1 / ‖x i - x j‖) - (nuclei.map fun n => n.1 / ‖x i - n.2‖).sum)

/-- The Coulomb repulsion of the nuclei, with each pair counted once. -/
noncomputable def nuclearRepulsion : List (ℝ × Space) → ℝ
  | [] => 0
  | n :: rest => (rest.map fun m => n.1 * m.1 / ‖n.2 - m.2‖).sum + nuclearRepulsion rest

/-- `N` electrons, `up` of them with spin up, among fixed nuclei. -/
noncomputable def molecule (N up : ℕ) (nuclei : List (ℝ × Space)) : Particles N where
  mass _ := 1
  potential x := coulomb nuclei x + nuclearRepulsion nuclei
  Allowed := Pauli up

/-- The same particles, with a further condition on their wave function. -/
def Particles.restrict {N : ℕ} (S : Particles N) (P : ((Fin N → Space) → ℝ) → Prop) : Particles N :=
  { S with Allowed := fun ψ => S.Allowed ψ ∧ P ψ }

/-- The same particles, with `V` added to their potential energy. -/
def Particles.perturb {N : ℕ} (S : Particles N) (V : (Fin N → Space) → ℝ) : Particles N :=
  { S with potential := fun x => S.potential x + V x }

/-- The energy levels, by the min-max principle. They are counted from 0, with multiplicity. -/
noncomputable def Particles.level {N : ℕ} (S : Particles N) (k : ℕ) : ℝ :=
  sInf {E | ∃ ψ : Fin (k + 1) → (Fin N → Space) → ℝ, ∀ c : Fin (k + 1) → ℝ, ∑ a, c a ^ 2 = 1 →
    S.IsState (∑ a, c a • ψ a) ∧ S.energy (∑ a, c a • ψ a) ≤ E}

noncomputable def mean {N : ℕ} (f ψ : (Fin N → Space) → ℝ) : ℝ :=
  ∫ x, f x * ψ x ^ 2

/-- The value of `A` in the ground state, or its least value if there are several: the lower limit of
`A ψ` as the energy of `ψ` tends to the lowest. -/
noncomputable def Particles.groundValue {N : ℕ} (S : Particles N) (A : ((Fin N → Space) → ℝ) → ℝ) : ℝ :=
  sSup {a | ∃ ε > 0, ∀ ψ, S.IsState ψ → S.energy ψ ≤ S.groundEnergy + ε → a ≤ A ψ}

noncomputable def gradientEnergy (φ : Space → ℝ) : ℝ :=
  ∫ r, ∑ k, fderiv ℝ φ r (EuclideanSpace.single k 1) ^ 2 / 2

noncomputable def selfRepulsion (ρ : Space → ℝ) : ℝ :=
  (∫ r, ∫ r', ρ r * ρ r' / ‖r - r'‖) / 2

/-- The classical Coulomb energy of the nuclei and of electrons with the density `ρ`. -/
noncomputable def electrostatic (nuclei : List (ℝ × Space)) (ρ : Space → ℝ) : ℝ :=
  nuclearRepulsion nuclei + selfRepulsion ρ - ∫ r, (nuclei.map fun n => n.1 / ‖r - n.2‖).sum * ρ r

def AreOrbitals {n : ℕ} (φ : Fin n → Space → ℝ) : Prop :=
  (∀ i, ContDiff ℝ (⊤ : ℕ∞) (φ i) ∧ HasCompactSupport (φ i)) ∧
    ∀ i j, ∫ r, φ i r * φ j r = if i = j then 1 else 0

/-- `N` electrons, with `w i` of each spin in the orbital `φ i`. -/
def IsDensityMatrix {n : ℕ} (N : ℕ) (w : Fin n → ℝ) (φ : Fin n → Space → ℝ) : Prop :=
  AreOrbitals φ ∧ (∀ i, 0 ≤ w i ∧ w i ≤ 1) ∧ 2 * ∑ i, w i = N

noncomputable def hartree {n : ℕ} (nuclei : List (ℝ × Space)) (w : Fin n → ℝ)
    (φ : Fin n → Space → ℝ) : ℝ :=
  2 * (∑ i, w i * gradientEnergy (φ i)) + electrostatic nuclei fun r => 2 * ∑ i, w i * φ i r ^ 2

noncomputable def muller {n : ℕ} (nuclei : List (ℝ × Space)) (w : Fin n → ℝ)
    (φ : Fin n → Space → ℝ) : ℝ :=
  hartree nuclei w φ - 2 * ∑ i, ∑ j, √(w i * w j) * selfRepulsion (φ i * φ j)

noncomputable def nuclei : List (ℝ × Space) :=
  [(5, !₂[-6.515, -0.369, 0]), (1, !₂[-3.622, -0.006, 0]), (4, !₂[4.838, -1.571, 0]),
   (6, !₂[2.603, 0.665, 0]), (4, !₂[-0.531, 0.381, 0]), (1, !₂[3.353, 2.617, 0])]

noncomputable def quantity : ℝ :=
  sInf {E | ∃ (n : ℕ) (w : Fin n → ℝ) (φ : Fin n → Space → ℝ),
    IsDensityMatrix 21 w φ ∧ E = muller nuclei w φ}

def Claim (bound : ℝ) : Prop :=
  bound ≤ quantity
```

## Numerical facts

These assertions were checked in ball arithmetic. The proof assumes them, as the proposition `Facts` about exact real numbers, with their definitions in the namespace `Numerics`. A body of `...` stands for an array in the certificate.

```python
# Left out here: 72 repetitive lines, which define qm_gauss_derivative, qm_gauss_coefficient, qm_boys_down, qm_hermite_coulomb, qm_expansion, qm_product, qm_overlap, qm_slopes, qm_triple, qm_oscillator, ng, gl and more.

@table(ng())
def ga(i: Nat) -> Real:
    return exp(gl(i))
@table(ng(), 3)
def gp(i: Nat, k: Nat) -> Real:
    return gq(i, k) / 1000
def tr0(a: Real, A: Real, b: Real, B: Real, c: Real, C: Real) -> Real:
    return exp(-(a*b*(A-B)**2 + a*c*(A-C)**2 + b*c*(B-C)**2) / (a+b+c)) * sqrt(pi/(a+b+c))
def tr1(a: Real, A: Real, b: Real, B: Real, c: Real, C: Real) -> Real:
    p = a+b+c
    P = (a*A+b*B+c*C)/p
    return 4*a*b*((P-A)*(P-B) + 1/(2*p))
def tri0(i: Nat, j: Nat, c: Real, x: Real, y: Real, z: Real) -> Real:
    return gn(i)*gn(j)*(tr0(ga(i),gp(i,0),ga(j),gp(j,0),c,x)*tr0(ga(i),gp(i,1),ga(j),gp(j,1),c,y)*tr0(ga(i),gp(i,2),ga(j),gp(j,2),c,z))
def tri1(i: Nat, j: Nat, c: Real, x: Real, y: Real, z: Real) -> Real:
    return tri0(i,j,c,x,y,z)*(tr1(ga(i),gp(i,0),ga(j),gp(j,0),c,x)+tr1(ga(i),gp(i,1),ga(j),gp(j,1),c,y)+tr1(ga(i),gp(i,2),ga(j),gp(j,2),c,z))
def vol(a: Real) -> Real:
    return sqrt(pi/a)**3
def Om(s: Real, r: Real) -> Real:
    return 2*(1/sqrt(s))/sqrt(pi)*boys(0, r/s) if r < 0.00000000000000000000000001 else erf(sqrt(r/s))/sqrt(r)
def pP(i: Nat, j: Nat, k: Nat) -> Real:
    return (ga(i)*gp(i,k)+ga(j)*gp(j,k))/(ga(i)+ga(j))
def pC(i: Nat, j: Nat) -> Real:
    return gn(i)*gn(j)*exp(-(ga(i)*ga(j)/(ga(i)+ga(j)))*sum((gp(i,k)-gp(j,k))**2 for k in range(3)))
def pQ(i: Nat, j: Nat) -> Real:
    return pC(i,j)*vol(ga(i)+ga(j))
def pS(i: Nat, j: Nat) -> Real:
    return 1/(ga(i)+ga(j))
def bis(x: Real, k: Nat, lo: Nat, st: Nat) -> Nat:
    return lo if k == 0 else bis(x, k-1, lo if x < real(lo+st//2) else lo+st//2, st//2)
def fx(x: Real, k: Nat) -> Nat:
    return bis(x+0.37, k, 0, 2**k)
def tw(i: Nat, j: Nat) -> Nat:
    return 1 if i == j else 2
def nuZ(i: Nat) -> Real:
    return 5.0 if i == 0 else 1.0 if i == 1 else 4.0 if i == 2 else 6.0 if i == 3 else 4.0 if i == 4 else 1.0
def nuQ(i: Nat, k: Nat) -> Real:
    return (-6515.0 if i == 0 else -3622.0 if i == 1 else 4838.0 if i == 2 else 2603.0 if i == 3 else -531.0 if i == 4 else 3353.0) if k == 0 else (-369.0 if i == 0 else -6.0 if i == 1 else -1571.0 if i == 2 else 665.0 if i == 3 else 381.0 if i == 4 else 2617.0) if k == 1 else 0.0
Enn = sum(sum(nuZ(i)*nuZ(j)/sqrt(sum((nuQ(i,k)/1000-nuQ(j,k)/1000)**2 for k in range(3))) for i in range(j)) for j in range(6))

def nT() -> Nat: ...
def tc(t: Nat, k: Nat) -> Real: ...
def th(t: Nat, k: Nat) -> Real: ...
def tk(t: Nat) -> Nat: ...
def tq(t: Nat) -> Nat: ...
def tl(t: Nat) -> Nat: ...
assert 3 <= nT() and all(tq(t) == t and all(tc(t,k)-th(t,k) <= (real(0) if t == 2 and k == 2 else -real(256)) and 256 <= tc(t,k)+th(t,k) for k in range(3)) for t in range(3))
assert all(tk(t) == 0 or (t < tk(t) and tk(t)+1 < nT() and tq(tk(t)) == tq(t) and tq(tk(t)+1) == tq(t) and all(tc(tk(t),k)-th(tk(t),k) <= tc(t,k)-th(t,k) and tc(t,k)+th(t,k) <= tc(tk(t)+1,k)+th(tk(t)+1,k) and (tc(t,k) if k == tl(t) else tc(t,k)+th(t,k)) <= tc(tk(t),k)+th(tk(t),k) and tc(tk(t)+1,k)-th(tk(t)+1,k) <= (tc(t,k) if k == tl(t) else tc(t,k)-th(t,k)) for k in range(3))) for t in range(nT()))
def oU() -> Nat: ...
def nU1() -> Nat: ...
def nU2() -> Nat: ...
def nP() -> Nat: ...
def cb(q: Nat) -> Real: ...
def lst(i: Nat) -> Nat: ...
def lof(g: Nat) -> Nat: ...
def lln(g: Nat) -> Nat: ...
nC = nU1()+nU2()+nP()
@table(2, nC)
def cf(q: Nat, t: Nat) -> Real:
    return (gn(oU()+t) if t < nU1() else 2*gn(oU()+t) if t < nU1()+nU2() else -gn(oU()+t)) if q == 0 else (real(0) if t < nU1()+nU2() else gn(oU()+t)/ga(oU()+t))
def gsup(c: Real, a: Real, x: Real, y: Real, z: Real, u: Real, v: Real, w: Real) -> Real:
    return real(0) if c <= 0 else c*exp(-a*(max(abs(x)-u,0)**2+max(abs(y)-v,0)**2+max(abs(z)-w,0)**2))
def gZ(a: Real, x: Real, y: Real, z: Real, u: Real, v: Real, w: Real) -> Real:
    return 2*a*(abs(x)*u+abs(y)*v+abs(z)*w)
def gE(c: Real, a: Real, x: Real, y: Real, z: Real, u: Real, v: Real, w: Real) -> Real:
    return c*exp(-a*(x*x+y*y+z*z+(u*u+v*v+w*w))) if c <= 0 else c*exp(-a*(x*x+y*y+z*z)) if a*u*u < 1 else real(0)
def gA(E: Real, c: Real, a: Real, x: Real, y: Real, z: Real, u: Real, v: Real, w: Real) -> Real:
    return E if c <= 0 else E*(exp(gZ(a,x,y,z,u,v,w))-gZ(a,x,y,z,u,v,w)) if a*u*u < 1 else gsup(c,a,x,y,z,u,v,w)
def cbd(q: Nat, g: Nat, x: Real, y: Real, z: Real, u: Real, v: Real, w: Real) -> Real:
    def J(s: Nat) -> Nat:
        return oU()+lst(lof(g)+s)
    @table(lln(g))
    def E(s: Nat) -> Real:
        return gE(cf(q,lst(lof(g)+s)),ga(J(s)),x-gp(J(s),0),y-gp(J(s),1),z-gp(J(s),2),u,v,w)
    def D(k: Nat, p: Real) -> Real:
        return abs(sum(E(s)*ga(J(s))*(p-gp(J(s),k)) for s in range(lln(g))))
    return sum(gA(E(s),cf(q,lst(lof(g)+s)),ga(J(s)),x-gp(J(s),0),y-gp(J(s),1),z-gp(J(s),2),u,v,w) for s in range(lln(g)))+2*(D(0,x)*u+D(1,y)*v+D(2,z)*w)
def crec(n: Nat, q: Nat, g: Nat, b: Real, x: Real, y: Real, z: Real, u: Real, v: Real, w: Real) -> Nat:
    return 1 if n == 0 else 0 if cbd(q,g,x,y,z,u,v,w) < b else crec(n-1,q,g,b,x-u/2,y,z,u/2,v,w)+crec(n-1,q,g,b,x+u/2,y,z,u/2,v,w) if w <= u else crec(n-1,q,g,b,x,y-v/2,z,u,v/2,w)+crec(n-1,q,g,b,x,y+v/2,z,u,v/2,w) if w <= v else crec(n-1,q,g,b,x,y,z-w/2,u,v,w/2)+crec(n-1,q,g,b,x,y,z+w/2,u,v,w/2)
def tsup(t: Nat, j: Nat) -> Real:
    return real(0) if cf(tq(t),j) <= 0 else gsup(cf(tq(t),j),ga(oU()+j),tc(t,0)-gp(oU()+j,0),tc(t,1)-gp(oU()+j,1),tc(t,2)-gp(oU()+j,2),th(t,0),th(t,1),th(t,2))
assert all(tk(t) != 0 or tq(t) == 2 or (all(lst(lof(tl(t))+s) < nC and (s+1 == lln(tl(t)) or lst(lof(tl(t))+s) < lst(lof(tl(t))+(s+1))) for s in range(lln(tl(t)))) and crec(17,tq(t),tl(t),cb(tq(t))-sum(tsup(t,j) for j in range(nC))+sum(tsup(t,lst(lof(tl(t))+s)) for s in range(lln(tl(t)))),tc(t,0),tc(t,1),tc(t,2),th(t,0),th(t,1),th(t,2)) == 0) for t in range(nT()))
assert all(abs(gp(oU()+j,k)) <= 56 for j in range(nC) for k in range(3)) and all(0 < gn(oU()+j) for j in range(nC)) and all(sum(abs(cf(q,j))*exp(-ga(oU()+j)*40000) for j in range(nC)) <= cb(q) for q in range(2))

def nA() -> Nat: ...
def nCl() -> Nat: ...
def cEr(c: Nat) -> Real: ...
def cAl(c: Nat) -> Real: ...
def aC(j: Nat) -> Nat: ...
def aK(j: Nat) -> Nat: ...
def aD(j: Nat) -> Real: ...
def aW(j: Nat, k: Nat) -> Real: ...
def aP(j: Nat, s: Nat, k: Nat) -> Real: ...
def aB(j: Nat, s: Nat, k: Nat) -> Real: ...
@table(24)
def kl(i: Nat) -> Real:
    return 8192/real(4)**i
def ka(l: Nat, k: Nat) -> Real:
    return kl(l+k%7)
def mlo(x: Real, l: Real, h: Real) -> Real:
    return min(x*l, x*h)
def rchk(j: Nat, z: Nat, r: Real, R: Real) -> Real:
    @table(2, 5)
    def H(s: Nat, k: Nat) -> Real:
        return exp(-aB(j,s,k)*r)
    @table(2, 5)
    def L(s: Nat, k: Nat) -> Real:
        return real(0) if z == 0 else H(s,k)*(1-aB(j,s,k)*(R-r))
    @table(2)
    def lo(s: Nat) -> Real:
        return sum(mlo(aP(j,s,k),L(s,k),H(s,k)) for k in range(5))
    @table(2)
    def hi(s: Nat) -> Real:
        return sum(mlo(-aP(j,s,k),L(s,k),H(s,k)) for k in range(5))
    def de(s: Nat) -> Real:
        return sum(mlo(-(aP(j,s,k)*aB(j,s,k)),L(s,k),H(s,k)) for k in range(5))-min(lo(s),hi(s))**2
    def G(k: Nat) -> Real:
        return real(0) if z == 0 else exp(-ka(aK(j),k)*R**2)
    a = ka(aK(j),7)
    g = exp(-a*r**2)
    g2 = G(7)
    m1 = min(r,1)
    m2 = min(R,1)
    s1 = real(0) if z == 0 else 1/max(R,1)
    s2 = 1/max(r,1)
    def C(x: Real, y: Real) -> Real:
        return mlo(x,m1,m2)+mlo(y,s1,s2)
    A = C(cEr(aC(j))-aD(j)+cAl(aC(j))/2*de(1), cAl(aC(j))*lo(1)-0.5)
    B = C(aW(j,8)-aD(j)+sum(aW(j,k)*G(k) for k in range(7))+aW(j,7)*(mlo(de(0),g2,g)+2*mlo(hi(0),a*r*g2,1/r if z == 0 else a*R*g)), 2*aW(j,7)*mlo(lo(0),g2,g)-0.5)
    return min(A, A*B-min(C(aD(j),0.5),C(-aD(j),-0.5))**2)
def rrec(n: Nat, j: Nat, r: Real, R: Real) -> Nat:
    return 1 if n == 0 else 0 if 0 < rchk(j,1,r,R) else 1 if rrec(n-1,j,r,(r+R)/2) != 0 else rrec(n-1,j,(r+R)/2,R)
assert all(aC(j) < nCl() and 0 <= cAl(aC(j)) and all(0 < aW(j,k) for k in range(8)) and all(0 <= aB(j,s,k) for s in range(2) for k in range(5)) and 0 < rchk(j,0,1048576,1048576) and rrec(48,j,0,1048576) == 0 for j in range(nA()))

def nu() -> Nat: ...
def uG(i: Nat, j: Nat) -> Real: ...
def rtab(i: Nat) -> Nat: ...
def rt0(x: Nat) -> Nat:
    return rtab(x//281474976710656)*4096 if x >= 288230376151711744 else rtab(x//4398046511104)*512 if x >= 4503599627370496 else rtab(x//68719476736)*64 if x >= 70368744177664 else rtab(x//1073741824)*8 if x >= 274877906944 else rtab(x//4194304)//2 if x >= 268435456 else rtab(x//4096)//64+1
def rt1(x: Nat) -> Nat:
    a = rt0(x)
    b = (a+x//a)//2
    return (b+x//b)//2
def rt2(x: Nat, r: Nat) -> Nat:
    return r if (r-1)*(r-1) <= x and x <= (r+1)*(r+1) else fx(sqrt(real(x)), 32)
def sft(u: Real) -> Real:
    return Om(1.0, u**2)
@table(1048576)
def btab(i: Nat) -> Nat:
    return fx(sft(real(i)/262144)*16777216, 25)
def ker(s: Nat, r: Nat) -> Nat:
    return btab(r*262144//s)*4294967296//s if r < 4*s else 72057594037927936//r
def dsq(a: Nat, b: Nat) -> Nat:
    return (a-b)*(a-b) if b < a else (b-a)*(b-a)
assert erf(4) >= 0.9999999
@table(nu(), nu())
def uS(i: Nat, j: Nat) -> Real:
    return tri0(i,j,0,0,0,0)
@table(nu(), nu())
def uGS(i: Nat, j: Nat) -> Real:
    return sum(uG(i,k)*uS(k,j) for k in range(nu()))
ut = 10.5/sum(uGS(i,k)*uGS(k,i) for i in range(nu()) for k in range(nu()))
@table(nu(), nu())
def uP(i: Nat, j: Nat) -> Real:
    return ut*sum(uGS(i,k)*uG(k,j) for k in range(nu()))
@table(nu(), nu())
def uSGS(i: Nat, j: Nat) -> Real:
    return sum(uS(i,k)*uGS(k,j) for k in range(nu()))
assert 0 < ut and psd(nu(), lambda i, j: uS(i,j)-(0.000000000001 if i == j else 0)) and psd(nu(), lambda i, j: uS(i,j)-ut*sum(uSGS(i,k)*uGS(k,j) for k in range(nu()))) and all(uG(i,j) == uG(j,i) for i in range(nu()) for j in range(nu()))
@table(nu(), nu(), 3)
def uX(i: Nat, j: Nat, k: Nat) -> Nat:
    return fx((pP(i,j,k)+16)*67108864, 31)
@table(nu(), nu())
def uW(i: Nat, j: Nat) -> Nat:
    return fx(pS(i,j)*4503599627370496, 62)
@table(nu(), nu())
def uQ(i: Nat, j: Nat) -> Real:
    return pQ(i,j)
@table(nu(), nu())
def uK(i: Nat, j: Nat) -> Nat:
    return 0 if uQ(i,j) < 0.00000001 else 1
assert all(0 <= pQ(i,j) and 0.00000001 <= pS(i,j) and pS(i,j) <= 1000 and all(abs(pP(i,j,k)) <= 16 for k in range(3)) for i in range(nu()) for j in range(nu()))
def uer(s: Real) -> Real:
    return 1/sqrt(s)+0.03/s+0.001
@table(nu(), nu())
def uY(i: Nat, j: Nat) -> Real:
    return sqrt(uer(pS(i,j)))*(pQ(i,j)+0.002)
def uker(a: Nat, b: Nat, c: Nat, d: Nat) -> Nat:
    s = uW(a,b)+uW(c,d)
    r = dsq(uX(a,b,0),uX(c,d,0))+dsq(uX(a,b,1),uX(c,d,1))+dsq(uX(a,b,2),uX(c,d,2))
    return ker(rt2(s,rt1(s)), rt2(r,rt1(r)))
def uin(a: Nat, b: Nat, c: Nat) -> Real:
    p = 4*uP(a,b)/ut
    return sum(real(0) if uK(c,d) == 0 else real(tw(c,d)*uker(a,b,c,d))*uQ(c,d)*(p*uP(c,d)-uG(a,c)*uG(b,d)-uG(b,c)*uG(a,d)) for d in range(c+1))
@table(nu())
def urow(a: Nat) -> Real:
    return sum(tw(a,c)*sum(real(0) if uK(a,b) == 0 else tw(a,b)*uQ(a,b)*uin(a,b,c) for b in range(a+1)) for c in range(a+1))
uErr = 0.00001*(2*sum(uY(a,b)*abs(uP(a,b)) for a in range(nu()) for b in range(nu()))**2 + ut*sum(sum(uY(a,b)*abs(uG(a,c)) for a in range(nu()))*sum(uY(c,d)*abs(uG(b,d)) for d in range(nu())) for b in range(nu()) for c in range(nu())))
uE = Enn+2*sum(uP(i,j)*(tri1(i,j,0,0,0,0)/2) for i in range(nu()) for j in range(nu()))-2*sum(uP(i,j)*sum(nuZ(A)*(pQ(i,j)*Om(pS(i,j),sum((pP(i,j,k)-nuQ(A,k)/1000)**2 for k in range(3)))) for A in range(6)) for i in range(nu()) for j in range(nu()))+ut*sum(urow(a) for a in range(nu()))/2147483648+uErr
assert show(uE) < show(uErr)

def oB() -> Nat: ...
def nB() -> Nat: ...
def nTh() -> Nat: ...
def Zq(k: Nat, i: Nat) -> Real: ...
def Th(k: Nat, i: Nat) -> Real: ...
def cE(c: Nat) -> Real: ...
def cR(c: Nat) -> Nat: ...
def cM(c: Nat, j: Nat, i: Nat) -> Real: ...
def cZn(c: Nat, j: Nat, i: Nat) -> Nat: ...
def cZs(c: Nat, j: Nat) -> Real: ...
def kap() -> Real: ...
def a0() -> Real: ...
oP = oU()+nU1()+nU2()
def Ng(i: Nat, j: Nat) -> Real:
    return gn(i)*vol(ga(i))*(gn(j)*vol(ga(j))*Om(1/ga(i)+1/ga(j),sum((gp(i,k)-gp(j,k))**2 for k in range(3))))/(2*pi)
@table(nB(), nB())
def bS(i: Nat, j: Nat) -> Real:
    return tri0(oB()+i,oB()+j,0,0,0,0)
@table(nB(), nB())
def bT(i: Nat, j: Nat) -> Real:
    return tri1(oB()+i,oB()+j,0,0,0,0)/2
def bU(o: Nat, n: Nat, i: Nat, j: Nat) -> Real:
    return sum(gn(o+k)*tri0(oB()+i,oB()+j,ga(o+k),gp(o+k,0),gp(o+k,1),gp(o+k,2)) for k in range(n))
@table(nB(), nB())
def bU1(i: Nat, j: Nat) -> Real:
    return bU(oU(),nU1(),i,j)
@table(nB(), nB())
def bU2(i: Nat, j: Nat) -> Real:
    return bU(oU()+nU1(),nU2(),i,j)
@table(nB(), nB())
def Ncc(i: Nat, j: Nat) -> Real:
    return Ng(oB()+i,oB()+j)
@table(nB(), nU1())
def vQ(i: Nat, k: Nat) -> Real:
    return pQ(oU()+k,oB()+i)
@table(nB(), nU1())
def vS(i: Nat, k: Nat) -> Real:
    return pS(oU()+k,oB()+i)
@table(nB(), nU1(), 3)
def vP(i: Nat, k: Nat, t: Nat) -> Real:
    return pP(oU()+k,oB()+i,t)
@table(nB(), nU1())
def vX(i: Nat, k: Nat) -> Real:
    return abs(vQ(i,k))*sqrt(2*(1/sqrt(vS(i,k))))
@table(nB(), nB())
def Ncu(i: Nat, j: Nat) -> Real:
    return sum(gn(oB()+i)*vol(ga(oB()+i))*(vQ(j,l)*Om(1/ga(oB()+i)+vS(j,l),sum((gp(oB()+i,t)-vP(j,l,t))**2 for t in range(3)))) for l in range(nU1()))/(2*pi)
tiny = 0.00000000000005
@table(nB(), nB())
def Nuu(i: Nat, j: Nat) -> Real:
    return real(0) if i < j else sum(real(0) if vX(i,k)*vX(j,l) < tiny else vQ(i,k)*(vQ(j,l)*Om(vS(i,k)+vS(j,l),sum((vP(i,k,t)-vP(j,l,t))**2 for t in range(3)))) for k in range(nU1()) for l in range(nU1()))/(2*pi)
@table(nB(), nB())
def QZ(i: Nat, k: Nat) -> Real:
    return sum((bT(i,j)+2*kap()*bS(i,j)+kap()**2*Ncc(i,j))*Zq(k,j) for j in range(nB()))
assert psd(nB(), lambda k, l: (real(1) if k == l else real(0))-sum(Zq(k,i)*QZ(i,l) for i in range(nB())))
@table(nB(), nB())
def Pc(j: Nat, k: Nat) -> Real:
    return sum(Zq(k,i)*(bS(i,j)+kap()*Ncc(i,j)) for i in range(nB()))
@table(nB(), nB())
def Pu(j: Nat, k: Nat) -> Real:
    return sum(Zq(k,i)*(bU1(i,j)+kap()*Ncu(i,j)) for i in range(nB()))
@table(nP(), nB())
def Pg0(j: Nat, i: Nat) -> Real:
    return tri0(oB()+i,oP+j,0,0,0,0)+kap()*Ng(oB()+i,oP+j)
@table(nP(), nB())
def Pg(j: Nat, k: Nat) -> Real:
    return sum(Zq(k,i)*Pg0(j,i) for i in range(nB()))
assert 0 < cb(2) and psd(nP(), lambda i, j: real(0) if i < j else tw(i,j)*((cb(2)*(gn(oP+i)*vol(ga(oP+i))) if i == j else real(0))-(Ng(oP+i,oP+j)-sum(Pg(i,k)*Pg(j,k) for k in range(nB())))))
@table(nB(), nB())
def Qcc(i: Nat, j: Nat) -> Real:
    return Ncc(i,j)-sum(Pc(i,k)*Pc(j,k) for k in range(nB()))
@table(nB(), nB())
def Qcu(i: Nat, j: Nat) -> Real:
    return Ncu(i,j)-sum(Pc(i,k)*Pu(j,k) for k in range(nB()))
@table(nB(), nB())
def Quu(i: Nat, j: Nat) -> Real:
    return Nuu(max(i,j),min(i,j))-sum(Pu(i,k)*Pu(j,k) for k in range(nB()))+(real(nB())*(real(nU1())*(real(nU1())*tiny)) if i == j else real(0))
@table(nTh(), nB())
def ThS(t: Nat, j: Nat) -> Real:
    return sum(Th(t,i)*bS(i,j) for i in range(nB()))
@table(nCl(), 64, nB())
def cZ(c: Nat, j: Nat, i: Nat) -> Real:
    return cZs(c,j)*(real(cZn(c,j,i))-real(cZn(c,cR(c),i)))
def cGa(c: Nat) -> Real:
    return a0()-cAl(c)-cb(1)-cb(2)
@table(nCl(), nB(), nB())
def cY(c: Nat, j: Nat, i: Nat) -> Real:
    return (real(1) if j == i else real(0))-sum(cM(c,k,j)*cZ(c,k,i) for k in range(cR(c)))
@table(nCl(), nB(), nB())
def cL(c: Nat, j: Nat, i: Nat) -> Real:
    return (cE(c)-a0()*kap() if j == i else real(0))+sum(ThS(t,j)*Th(t,i) for t in range(nTh()))+(cAl(c)*kap()-cEr(c))*cY(c,j,i)
@table(nCl(), nB(), nB())
def cK(c: Nat, i: Nat, j: Nat) -> Real:
    return cAl(c)*bT(i,j)+cEr(c)*bS(i,j)
@table(nCl(), nB(), nB())
def cKY(c: Nat, l: Nat, i: Nat) -> Real:
    return sum(cK(c,i,j)*cY(c,l,j) for j in range(nB()))
@table(nCl(), nB(), nB())
def cQL(c: Nat, l: Nat, i: Nat) -> Real:
    return sum(Qcc(i,j)*cL(c,l,j) for j in range(nB()))
assert all(0 < cGa(c) and cEr(c)+cb(0) <= cE(c) and psd(nB(), lambda k, l: a0()*bT(k,l)+cE(c)*bS(k,l)-bU1(k,l)-2*bU2(k,l)+sum(ThS(t,k)*ThS(t,l) for t in range(nTh()))-sum(cM(c,t,k)*cM(c,t,l) for t in range(cR(c)))-sum(cY(c,k,i)*cKY(c,l,i) for i in range(nB()))-1/cGa(c)*(Quu(k,l)-2*sum(cL(c,k,i)*Qcu(i,l) for i in range(nB()))+sum(cL(c,k,i)*cQL(c,l,i) for i in range(nB())))) for c in range(nCl()))
assert 0 <= kap()

def nRw() -> Nat: ...
def nCo() -> Nat: ...
def nN() -> Nat: ...
def rK(r: Nat) -> Nat: ...
def rD(r: Nat) -> Nat: ...
def rY(r: Nat) -> Real: ...
def rYn(r: Nat) -> Nat: ...
def sR(s: Nat, k: Nat) -> Nat: ...
def dS(n: Nat, k: Nat) -> Nat: ...
def dA(n: Nat) -> Nat: ...
def dT(n: Nat) -> Real: ...
def dW(k: Nat, n: Nat) -> Nat: ...
def dWs(n: Nat) -> Real: ...
def etab(i: Nat) -> Nat: ...
def bnu(a: Nat) -> Real: ...
@table(24, 3, nB(), nB())
def xA(l: Nat, d: Nat, a: Nat, b: Nat) -> Real:
    return bnu(a)*bnu(b)*tr0(ga(oB()+a),gp(oB()+a,d),ga(oB()+b),gp(oB()+b,d),kl(l),pP(oB()+a,oB()+b,d))*1073741824
@table(24, nB(), nB())
def xB(l: Nat, a: Nat, b: Nat) -> Real:
    return -((ga(oB()+a)+ga(oB()+b))*kl(l)/(ga(oB()+a)+ga(oB()+b)+kl(l)))
@table(3, nB(), nB())
def xP(d: Nat, a: Nat, b: Nat) -> Real:
    return pP(oB()+a,oB()+b,d)
@table(24, 3, nB(), nB())
def xAn(l: Nat, d: Nat, a: Nat, b: Nat) -> Nat:
    return 0 if a < b else fx(xA(l,d,a,b)*64,37)
@table(24, nB(), nB())
def xBn(l: Nat, a: Nat, b: Nat) -> Nat:
    return 0 if a < b else fx(sqrt(-xB(l,a,b))*68719476736,44)
@table(3, nB(), nB())
def xPn(d: Nat, a: Nat, b: Nat) -> Nat:
    return fx((xP(d,a,b)+512)*68719476736,46)
def mL(a: Nat, b: Nat) -> Nat:
    return (a//262144)*(b//262144)+((a//262144)*(b%262144)+(a%262144)*(b//262144))//262144
def xg(A: Nat, v: Nat) -> Nat:
    t = mL(v,v)
    e = t%4194304
    return (mL(A,mL(etab(t//4194304),68719476736-e+e*e//137438953472))+32)//64
def xgs(r: Nat, a: Nat, b: Nat) -> Nat:
    p = xPn(rD(r),a,b)
    v = mL(xBn(rK(r),a,b),(p-rYn(r))+(rYn(r)-p))
    return xg(xAn(rK(r),rD(r),a,b),v) if v < 343597383680 else 0
def xck(g: Nat, x: Real) -> Nat:
    return g if abs(real(g)-x) <= 1 else fx(x,30)
def xe(A: Real, t: Real, g: Nat) -> Nat:
    return 0 if g == 0 and (A <= 1 or t+30 <= 0) else xck(g,A*exp(t))
@table(nRw(), nB(), nB())
def XT(r: Nat, a: Nat, b: Nat) -> Nat:
    return 0 if a < b else xe(xA(rK(r),rD(r),a,b),xB(rK(r),a,b)*(rY(r)-xP(rD(r),a,b))**2,xgs(r,a,b))
@table(nB(), nB())
def ffr(a: Nat, b: Nat) -> Real:
    return gn(oB()+a)*gn(oB()+b)/(bnu(a)*bnu(b))**3
@table(nB(), nB())
def ffn(a: Nat, b: Nat) -> Nat:
    return fx(ffr(a,b)*1073741824,30)
def xr(r: Nat, a: Nat, b: Nat) -> Real:
    return xA(rK(r),rD(r),a,b)*exp(xB(rK(r),a,b)*(rY(r)-xP(rD(r),a,b))**2)/1073741824
def dr(r: Nat, a: Nat, b: Nat) -> Real:
    return (xr(r,a,b)*ffr(a,b)*tr1(ga(oB()+a),gp(oB()+a,rD(r)),ga(oB()+b),gp(oB()+b,rD(r)),kl(rK(r)),rY(r))+1)/2
@table(nCo(), nB(), nB())
def DT(s: Nat, a: Nat, b: Nat) -> Nat:
    return 1 if a < b else xck(536870912,dr(sR(s,0),a,b)*1073741824)
assert all(0 < bnu(a) and abs(ffr(a,b)) <= 1 and 0 <= ffr(a,b) and all(xA(l,d,a,b) <= 1073741824 for l in range(24) for d in range(3)) and all(0 < DT(s,a,b) and DT(s,a,b)+1 < 1073741824 for s in range(nCo())) for a in range(nB()) for b in range(nB()))
def mN(a: Nat, b: Nat) -> Nat:
    return a*b//1073741824
def hN(d: Nat, x: Nat) -> Nat:
    return 2*mN(d,x)+2147483648-x
@table(nCl(), 64)
def zS(c: Nat, j: Nat) -> Real:
    return sum(cZ(c,j,a) for a in range(nB()))
@table(nCl(), 64, 64)
def zZ(c: Nat, i: Nat, j: Nat) -> Real:
    return sum(cZ(c,i,a)*cZ(c,j,a) for a in range(nB()))
@table(nCl(), 64, nB())
def zSZ(c: Nat, j: Nat, a: Nat) -> Real:
    return sum(bS(a,b)*cZ(c,j,b) for b in range(nB()))
@table(nCl(), 64, 64)
def zO(c: Nat, i: Nat, j: Nat) -> Real:
    return sum(cZ(c,i,a)*zSZ(c,j,a) for a in range(nB()))
def dY(n: Nat, d: Nat) -> Real:
    return rY(sR(dS(n,d),0))
@table(nN(), 9)
def dw(n: Nat, k: Nat) -> Real:
    return (1-dT(n))*aW(dA(n),k)+dT(n)*aW(dA(n)+1,k)
@table(nN(), 8)
def dl(n: Nat, k: Nat) -> Real:
    return log(dw(n,k))
def dd(n: Nat) -> Real:
    return (1-dT(n))*aD(dA(n))+dT(n)*aD(dA(n)+1)
def node(n: Nat) -> Nat:
    c = aC(dA(n))
    m = cR(c)
    N = nB()
    s0 = dS(n,0)
    s1 = dS(n,1)
    s2 = dS(n,2)
    w = dW(7,n)
    def V0(a: Nat, b: Nat) -> Nat:
        x = XT(sR(s0,0),a,b)
        y = XT(sR(s1,0),a,b)
        z = XT(sR(s2,0),a,b)
        return mN(ffn(a,b),sum(dW(k,n)*mN(mN(XT(sR(s0,k),a,b),XT(sR(s1,k),a,b)),XT(sR(s2,k),a,b)) for k in range(7))//1073741824)+w*(hN(DT(s0,a,b),mN(y,z))+hN(DT(s1,a,b),mN(x,z))+hN(DT(s2,a,b),mN(x,y)))//1073741824
    @table(N, N)
    def V(a: Nat, b: Nat) -> Nat:
        return 0 if a < b else tw(a,b)*V0(a,b)
    @table(m+1, N)
    def T(j: Nat, a: Nat) -> Nat:
        return sum(V(a,b)*cZn(c,j,b) for b in range(a+1))
    @table(m+1, m+1)
    def R(i: Nat, j: Nat) -> Real:
        return real(sum(cZn(c,i,a)*(T(j,a)//4294967296) for a in range(N)))*4294967296+real(sum(cZn(c,i,a)*(T(j,a)%4294967296) for a in range(N)))
    e = real(N)*((12+54*(real(w)/1073741824))/1073741824)
    o = 6*(real(w)/1073741824)
    @table(m, m)
    def S0(i: Nat, j: Nat) -> Real:
        return (real(1) if i == j else real(0))-(dw(n,8)*zO(c,i,j)+dWs(n)*(cZs(c,i)*cZs(c,j)*(R(i,j)-R(i,m)-R(m,j)+R(m,m))/1073741824+e*zZ(c,i,j)-o*(zS(c,i)*zS(c,j))))
    p0 = m-1
    @table(p0)
    def q0(i: Nat) -> Real:
        return (S0(i,p0)+S0(p0,i))/(2*sqrt(S0(p0,p0)))
    @table(p0, p0)
    def S1(i: Nat, j: Nat) -> Real:
        return S0(i,j)-q0(i)*q0(j)
    p1 = p0-1
    @table(p1)
    def q1(i: Nat) -> Real:
        return (S1(i,p1)+S1(p1,i))/(2*sqrt(S1(p1,p1)))
    @table(p1, p1)
    def S2(i: Nat, j: Nat) -> Real:
        return S1(i,j)-q1(i)*q1(j)
    p2 = p1-1
    @table(p2)
    def q2(i: Nat) -> Real:
        return (S2(i,p2)+S2(p2,i))/(2*sqrt(S2(p2,p2)))
    @table(p2, p2)
    def S3(i: Nat, j: Nat) -> Real:
        return S2(i,j)-q2(i)*q2(j)
    p3 = p2-1
    @table(p3)
    def q3(i: Nat) -> Real:
        return (S3(i,p3)+S3(p3,i))/(2*sqrt(S3(p3,p3)))
    … (310 more lines like those above)
        return S47(i,j)-q47(i)*q47(j)
    b48 = p47
    b47 = b48 if p46 == 0 or 0 < S47(p47,p47) else 1
    b46 = b47 if p45 == 0 or 0 < S46(p46,p46) else 1
    b45 = b46 if p44 == 0 or 0 < S45(p45,p45) else 1
    b44 = b45 if p43 == 0 or 0 < S44(p44,p44) else 1
    b43 = b44 if p42 == 0 or 0 < S43(p43,p43) else 1
    b42 = b43 if p41 == 0 or 0 < S42(p42,p42) else 1
    … (40 more lines like those above)
    b1 = b2 if p0 == 0 or 0 < S1(p1,p1) else 1
    b0 = b1 if m == 0 or 0 < S0(p0,p0) else 1
    return b0
assert all(dA(n)+1 < nA() and aC(dA(n)+1) == aC(dA(n)) and aK(dA(n)+1) == aK(dA(n)) and 0 <= dT(n) and dT(n) <= 1 and 0 <= dWs(n) and aK(dA(n)) < 18 and sum(dW(k,n) for k in range(7)) <= 1073741824 and all(0 < dw(n,k) for k in range(8)) and all(dS(n,d) < nCo() and rK(sR(dS(n,d),k)) == aK(dA(n))+k and rD(sR(dS(n,d),k)) == d and rY(sR(dS(n,d),k)) == dY(n,d) for d in range(3) for k in range(7)) for n in range(nN()))
assert all(node(n) == 0 for n in range(nN()))

def oF() -> Nat: ...
def nF() -> Nat: ...
def oN() -> Nat: ...
def mu() -> Real: ...
def eN8(i: Nat, e: Nat) -> Nat: ...
def jF() -> Nat: ...
def mir(i: Nat) -> Nat: ...
def nw(k: Nat) -> Real: ...
def n0() -> Real: ...
def sg(i: Nat, k: Nat) -> Real:
    return -real(1) if i//2**k%2 == 0 else real(1)
def fE(t: Nat, s: Nat) -> Real:
    return gE(-gn(oF()+s),ga(oF()+s),tc(t,0)-gp(oF()+s,0),tc(t,1)-gp(oF()+s,1),tc(t,2)-gp(oF()+s,2),th(t,0),th(t,1),th(t,2))
def fgap(t: Nat) -> Nat:
    @table(nF())
    def E(s: Nat) -> Real:
        return fE(t,s)
    A = sum(gA(E(s),-gn(oF()+s),ga(oF()+s),tc(t,0)-gp(oF()+s,0),tc(t,1)-gp(oF()+s,1),tc(t,2)-gp(oF()+s,2),th(t,0),th(t,1),th(t,2)) for s in range(nF()))
    @table(3)
    def D(k: Nat) -> Real:
        return sum(E(s)*ga(oF()+s)*(tc(t,k)-gp(oF()+s,k)) for s in range(nF()))
    return sum(0 if cE(aC(dA(eN8(0,tl(t)))))-dd(eN8(i,tl(t))) <= mu()-A+2*sum(D(k)*(sg(i,k)*th(t,k)) for k in range(3)) else 1 for i in range(8))
def emid(e: Nat, k: Nat) -> Real:
    return (dl(eN8(0,e),k)+dl(eN8(7,e),k))/2
def emax(e: Nat, k: Nat, m: Real, i: Nat) -> Real:
    return real(0) if i == 0 else max(emax(e,k,m,i-1),abs(dl(eN8(i-1,e),k)-m))
@table(nT(), 8)
def eta(t: Nat, k: Nat) -> Real:
    return emax(tl(t),k,emid(tl(t),k),8) if tk(t) == 0 and tq(t) == 2 else real(0)
assert all(tk(t) != 0 or tq(t) != 2 or (fgap(t) == 0 and all(0 < th(t,k) for k in range(3)) and all(eN8(i,tl(t)) < nN() and aC(dA(eN8(i,tl(t)))) == aC(dA(eN8(0,tl(t)))) and aK(dA(eN8(i,tl(t)))) == aK(dA(eN8(0,tl(t)))) and all(dY(eN8(i,tl(t)),k) == tc(t,k)+sg(i,k)*th(t,k) for k in range(3)) and all(eta(t,k) <= 1 and dw(eN8(i,tl(t)),k)*exp(eta(t,k)**2+ka(aK(dA(eN8(0,tl(t)))),k)*(th(t,0)**2+th(t,1)**2+th(t,2)**2)) <= dWs(eN8(i,tl(t)))*(real(dW(k,eN8(i,tl(t))))/1073741824) for k in range(8)) for i in range(8))) for t in range(nT()))
@table(nB(), nB())
def fM(a: Nat, b: Nat) -> Real:
    return aW(jF(),8)*bS(a,b)+sum(aW(jF(),k)*(2.001*tri1(oB()+a,oB()+b,0,0,0,0)-2*tri1(oB()+a,oB()+b,1/16384,0,0,0) if k == 7 else 2.001*tri0(oB()+a,oB()+b,0,0,0,0)-2*tri0(oB()+a,oB()+b,1/16384,0,0,0)) for k in range(8))
@table(64, nB())
def fMZ(j: Nat, a: Nat) -> Real:
    return sum(fM(a,b)*cZ(aC(jF()),j,b) for b in range(nB()))
assert jF() < nA() and all(exp(-ka(aK(jF()),k)*16384) <= 0.001 for k in range(8)) and all(abs(gp(oF()+j,k)) <= 56 for j in range(nF()) for k in range(3)) and cE(aC(jF()))-aD(jF())+sum(abs(gn(oF()+j))*exp(-ga(oF()+j)*40000) for j in range(nF())) <= mu() and psd(cR(aC(jF())), lambda i, j: (real(1) if i == j else real(0))-sum(cZ(aC(jF()),i,a)*fMZ(j,a) for a in range(nB())))
assert all(gq(oF()+j,2) == 0 for j in range(nF())) and all(gq(oU()+j,2) == 0 for j in range(nU1())) and all(gq(oU()+nU1()+j,2) == 0 for j in range(nU2())) and all(mir(i) < nB() and mir(mir(i)) == i and gl(oB()+mir(i)) == gl(oB()+i) and gn(oB()+mir(i)) == gn(oB()+i) and gq(oB()+mir(i),0) == gq(oB()+i,0) and gq(oB()+mir(i),1) == gq(oB()+i,1) and gq(oB()+mir(i),2) == -gq(oB()+i,2) and all(Th(t,mir(i)) == Th(t,i) for t in range(nTh())) for i in range(nB()))
def nG(r: Real) -> Real:
    return n0()+sum(nw(k)*exp(-ga(oN()+k)*r**2) for k in range(58))
def nrec(n: Nat, r: Real, R: Real) -> Nat:
    return 1 if n == 0 else 0 if 1/r < nG(R)+0.00000018/R**2 else nrec(n-1,r,(r+R)/2)+nrec(n-1,(r+R)/2,R)
assert all(nrec(19,0.00000018*2**i,0.00000018*2**(i+1)) == 0 for i in range(41)) and 1/(0.00000018*2**41) <= n0() and all(0 <= nw(k) for k in range(58)) and all(gl(oN()+(A*58+k)) == gl(oN()+k) and gn(oN()+(A*58+k)) == nuZ(A)*nw(k) and all(gq(oN()+(A*58+k),d) == nuQ(A,d) for d in range(3)) for A in range(6) for k in range(58)) and a0() <= 0.9999697
def kk(o: Nat, n: Nat, p: Nat, m: Nat) -> Real:
    return sum(tri1(o+i,p+j,0,0,0,0)/2 for i in range(n) for j in range(m))
lE = Enn-441*n0()-21*mu()-2*sum(Th(t,i)*bS(i,j)*Th(t,j) for t in range(nTh()) for i in range(nB()) for j in range(nB()))-(kk(oN(),348+nF(),oN(),348+nF())-2*kk(oN(),348+nF(),oU(),nU1()+nU2())+kk(oU(),nU1()+nU2(),oU(),nU1()+nU2()))/(4*pi)
assert oF() == oN()+348 and show(lE) < 0

assert -97.4524 < lE and uE < -93.9335
```

## Proof

Comments that start with `-->` or `/->` are Lean's own output: what is new in the first goal and its hypotheses before the next tactic, apart from very long entries. In them, … is a subterm that hasn't changed since that goal or hypothesis was last shown.

```lean
-- Left out here: 907 repetitive declarations (Config, unit, unitOf, …, cou).
section
noncomputable section
open QM Numerics Finset
def lc (n : ℕ) (χ : ℕ → Fn) (c : ℕ → ℝ) (x : Space) : ℝ := ∑ i ∈ range n, c i * χ i x
theorem trial_lc {χ : ℕ → Fn} (h : ∀ i, Trial (χ i)) (n c) : Trial (lc n χ c) :=
  Trial.sum _ fun i _ => (h i).const_mul _
structure Bil (B : Fn → Fn → ℝ) : Prop where
  symm : ∀ {f g}, Trial f → Trial g → B f g = B g f
  add : ∀ {f g h}, Trial f → Trial g → Trial h → B (fun x => f x + g x) h = B f h + B g h
  smul : ∀ (c : ℝ) (f h), B (fun x => c * f x) h = c * B f h
section
variable {B : Fn → Fn → ℝ} {ι κ : Type} {f g h : Fn}
theorem Bil.sum (b : Bil B) (s : Finset ι) (c : ι → ℝ) {u : ι → Fn} (hu : ∀ i, Trial (u i)) (hh : Trial h) :
    B (fun x => ∑ i ∈ s, c i * u i x) h = ∑ i ∈ s, c i * B (u i) h := by
  classical
  induction s using Finset.induction with
  --> ⊢ B (fun x => ∑ i ∈ ∅, c i * u i x) h = ∑ i ∈ ∅, c i * B (u i) h
  | empty => simpa using b.smul 0 h h
  | insert a s ha ih =>
    --> a : ι;  ha : a ∉ s;  ih : B (fun x => ∑ i ∈ s, c i * u i x) h = ∑ i ∈ s, c i * B (u i) h
    --> ⊢ B (fun x => ∑ i ∈ insert a s, c i * u i x) h = ∑ i ∈ insert a s, c i * B (u i) h
    simp only [sum_insert ha]
    --> ⊢ B (fun x => c a * u a x + ∑ i ∈ s, c i * u i x) h = c a * B (u a) h + ∑ i ∈ s, c i * B (u i) h
    rw [b.add ((hu a).const_mul _) (Trial.sum _ fun i _ => (hu i).const_mul _) hh, ih, b.smul]
theorem Bil.sum2 (b : Bil B) (s : Finset ι) (t : Finset κ) (c : ι → ℝ) (d : κ → ℝ) {u : ι → Fn} {v : κ → Fn} (hu : ∀ i, Trial (u i)) (hv : ∀ i, Trial (v i)) :
    B (fun x => ∑ i ∈ s, c i * u i x) (fun x => ∑ i ∈ t, d i * v i x) = ∑ i ∈ s, ∑ j ∈ t, c i * B (u i) (v j) * d j := by
  have T : Trial fun x => ∑ i ∈ t, d i * v i x := Trial.sum _ fun i _ => (hv i).const_mul _
  rw [b.sum s c hu T]; refine sum_congr rfl fun i _ => ?_
  --> i : ι;  x✝ : i ∈ s
  --> ⊢ (c i * B (u i) fun x => ∑ i ∈ t, d i * v i x) = ∑ j ∈ t, c i * B (u i) (v j) * d j
  rw [b.symm (hu i) T, b.sum t d hv (hu i), mul_sum]; refine sum_congr rfl fun j _ => ?_
  --> j : κ;  x✝ : j ∈ t  ⊢ c i * (d j * B (v j) (u i)) = c i * B (u i) (v j) * d j
  rw [b.symm (hu i) (hv j)]; /-> ⊢ c i * (d j * B (v j) (u i)) = c i * B (v j) (u i) * d j -/ ring
theorem Bil.qd (b : Bil B) {u : ℕ → Fn} (hu : ∀ i, Trial (u i)) (n c) :
    B (lc n u c) (lc n u c) = quad n (fun i j => B (u i) (u j)) c := b.sum2 _ _ _ _ hu hu
theorem Bil.sq (b : Bil B) (hf : Trial f) (hg : Trial g) :
    B (fun x => f x + g x) (fun x => f x + g x) = B f f + 2 * B f g + B g g := by
  have T : Trial fun x => f x + g x := by fun_prop
  rw [b.add hf hg T, b.symm hf T, b.symm hg T, b.add hf hg hf, b.add hf hg hg, b.symm hg hf]; /-> ⊢ B f f + B f g + (B f g + B g g) = B f f + 2 * B f g + B g g -/ ring
theorem Bil.smul' (b : Bil B) (hf : Trial f) (hg : Trial g) (c : ℝ) : B f (fun x => c * g x) = c * B f g := by
  rw [b.symm hf (hg.const_mul c), b.smul, b.symm hf hg]
theorem Bil.sqc (b : Bil B) (hf : Trial f) (hg : Trial g) (c : ℝ) :
    B (fun x => f x + c * g x) (fun x => f x + c * g x) = B f f + 2 * c * B f g + c^2 * B g g := by
  rw [b.sq hf (hg.const_mul c), b.smul, b.smul' hf hg, b.smul' hg hg]; ring
theorem bwp {V : Fn} (hV : Weight V) : Bil (wp V) where
  symm _ _ := by simp only [wp, mul_comm]
  add hf hg hh := by simp only [wp, add_mul, mul_add]; /-> ⊢ ∫ (x : Space), V x * (f✝ x * h✝ x) + V x * (g✝ x * h✝ x) = (∫ (x : Space), V x * (f✝ x * h✝ x)) + ∫ (x : Space), V x * (g✝ x * h✝ x) -/ exact integral_add (by fun_prop) (by fun_prop)
  smul c f h := by simp only [wp, ← integral_const_mul]; congr 1; ext; /-> x✝ : Space  ⊢ V x✝ * (c * f x✝ * h x✝) = c * (V x✝ * (f x✝ * h x✝)) -/ ring
theorem bip : Bil ip := by
  convert bwp (Weight.const 1); ext f g; simp [ip, wp]
theorem bkin : Bil kin := ⟨fun _ _ => form₁_comm, fun a b c => form₁_add (.const 0) a b c, fun c _ _ => form₁_const_mul c⟩
theorem bcou : Bil cou where
  symm {f g} hf hg := (posKernel_coulomb (u := ![f, g]) (Fin.forall_fin_two.2 ⟨hf.rapid, hg.rapid⟩)).symm 0 1
  add {f g h} hf hg hh := by
    simpa [cou] using repulsion_sum_sum (ρ := ![f,g]) (σ := fun _ : Fin 1 => h) univ univ 1 1 (by simp [hf.rapid, hg.rapid]) (fun _ _ => hh.rapid)
  smul c f h := by simp only [cou, ← integral_const_mul, mul_assoc, mul_div_assoc]
theorem kin_self (hf : Trial f) : kin f f = (∫ x, gradSq f x) / 2 := by
  simp [kin, form₁_self (.const 0) hf]
theorem gradSq_nn (f : Fn) (x) : 0 ≤ gradSq f x := by unfold gradSq; positivity
theorem kin_nn (hf : Trial f) : 0 ≤ kin f f := by
  rw [kin_self hf]; exact div_nonneg (integral_nonneg (gradSq_nn f)) (by norm_num)
theorem ip_nn (f : Fn) : 0 ≤ ip f f := integral_nonneg fun _ => mul_self_nonneg _
theorem gradE (f : Fn) : gradientEnergy f = kin f f := by simp [gradientEnergy, kin, form₁, pd, QM.unit, sq]
theorem cou_nn (hf : Trial f) : 0 ≤ cou f f := by simpa [cou] using coulomb_tangent_le hf.rapid Rapid.zero
end
def gs (a : ℝ) (P x : Space) : ℝ := Real.exp (-a * ‖x - P‖ ^ 2)
def vc (p : ℕ → ℝ) : Space := .toLp 2 fun k => p k
@[simp] theorem vc_ap (p k) : vc p k = p k := rfl
theorem nsq (x y : Space) : ‖x - y‖^2 = (x 0 - y 0)^2 + (x 1 - y 1)^2 + (x 2 - y 2)^2 := by
  simp [EuclideanSpace.norm_sq_eq, Fin.sum_univ_three]
theorem vsq (p q) : ‖vc p - vc q‖^2 = ∑ k ∈ range 3, (p k - q k)^2 := by simp [nsq, sum_range_succ]
theorem gs_pos (a P x) : 0 < gs a P x := Real.exp_pos _
theorem trial_gs {a} (h : 0 < a) (P) : Trial (gs a P) := by unfold gs; fun_prop (disch := assumption)
theorem ga_pos (i) : 0 < ga i := Real.exp_pos _
def Gf (i : ℕ) (x : Space) : ℝ := gn i * gs (ga i) (vc (gp i)) x
@[fun_prop] theorem tG (i) : Trial (Gf i) := (trial_gs (ga_pos i) _).const_mul _
theorem gs_gto (a P) : gs a P = gto a P 0 := by ext; simp [gs, gto]
theorem dgs (a P) : Differentiable ℝ (gs a P) := (((differentiable_id.sub_const P).norm_sq ℝ).const_mul _).exp
theorem dG (i) : Differentiable ℝ (Gf i) := (dgs _ _).const_mul _
theorem qe0 (t h u v) : qm_expansion 0 0 t h u v = if t = 0 then 1 else 0 := by
  rw [qm_expansion]; /-> ⊢ (if 0 + 0 < t then 0 else if 0 > 0 then (if t = 0 then 0 else h * qm_expansion (0 - 1) 0 (t - 1) h u v) + u * qm_expansion (0 - 1) 0 t h u v + ↑(t + 1) * qm_expansion (0 - 1) 0 (t + 1) h u v else if 0 > 0 then (if t = 0 then 0 else h * qm_expansion 0 (0 - 1) (t - 1) h u v) + v * qm_expansion 0 (0 - 1) t h u v + ↑(t + 1) * qm_expansion 0 (0 - 1) (t + 1) h u v else 1) = if t = 0 then 1 else 0 -/ cases t <;> simp
theorem qe01 (t h u v) : qm_expansion 0 1 t h u v = if t = 0 then v else if t = 1 then h else 0 := by
  rw [qm_expansion]; /-> ⊢ (if 0 + 1 < t then 0 else if 0 > 0 then (if t = 0 then 0 else h * qm_expansion (0 - 1) 1 (t - 1) h u v) + u * qm_expansion (0 - 1) 1 t h u v + ↑(t + 1) * qm_expansion (0 - 1) 1 (t + 1) h u v else if 1 > 0 then (if t = 0 then 0 else h * qm_expansion 0 (1 - 1) (t - 1) h u v) + v * qm_expansion 0 (1 - 1) t h u v + ↑(t + 1) * qm_expansion 0 (1 - 1) (t + 1) h u v else 1) = … -/ rcases t with _|_|t <;> simp [qe0]
theorem qe1 (h u v) : qm_expansion 1 1 0 h u v = u*v+h := by
  rw [qm_expansion]; simp [qe01]
theorem tri0_eq (i j) {c} (hc : 0 ≤ c) (y : Space) : wp (gs c y) (Gf i) (Gf j) = tri0 i j c (y 0) (y 1) (y 2) := by
  have h := gto_triple (a := ga i) (b := ga j) (c := c) (A := vc (gp i)) (B := vc (gp j)) (C := y) (l := 0) (m := 0) (n := 0) (by linarith [ga_pos i, ga_pos j])
  --> h : ∫ (x : Space), gto c y 0 x * (gto (ga i) (vc (gp i)) 0 x * gto (ga j) (vc (gp j)) 0 x) = ∏ k, qm_triple (ga i) ((vc (gp i)).ofLp k) (0 k) (ga j) ((vc (gp j)).ofLp k) (0 k) c (y.ofLp k) (0 k)
  have e (a A b B c C) : qm_triple a A 0 b B 0 c C 0 = tr0 a A b B c C := by
    simp [qm_triple, tr0, qe0, qe1]
  simp only [← gs_gto, Fin.prod_univ_three, Pi.zero_apply, e] at h
  --> h : ∫ (x : Space), gs c y x * (gs (ga i) (vc (gp i)) x * gs (ga j) (vc (gp j)) x) = tr0 (ga i) ((vc (gp i)).ofLp 0) (ga j) ((vc (gp j)).ofLp 0) c (y.ofLp 0) * tr0 (ga i) ((vc (gp i)).ofLp 1) (ga j) ((vc (gp j)).ofLp 1) c (y.ofLp 1) * tr0 (ga i) ((vc (gp i)).ofLp 2) (ga j) ((vc (gp j)).ofLp 2) c (y.ofLp 2)
  refine Eq.trans ?_ (congrArg (gn i * gn j * ·) h)
  --> ⊢ wp (gs c y) (Gf i) (Gf j) = gn i * gn j * ∫ (x : Space), gs c y x * (gs (ga i) (vc (gp i)) x * gs (ga j) (vc (gp j)) x)
  simp only [wp, Gf, ← integral_const_mul]; congr 1; ext; /-> ⊢ gs c y x✝ * (gn i * gs (ga i) (vc (gp i)) x✝ * (gn j * gs (ga j) (vc (gp j)) x✝)) = gn i * gn j * (gs c y x✝ * (gs (ga i) (vc (gp i)) x✝ * gs (ga j) (vc (gp j)) x✝)) -/ ring
theorem tri1_eq (i j) {c} (hc : 0 ≤ c) (y : Space) : ∑ k, wp (gs c y) (pd (unit k) (Gf i)) (pd (unit k) (Gf j)) = tri1 i j c (y 0) (y 1) (y 2) := by
  have h (k) := gto_triple (a := ga i) (b := ga j) (c := c) (A := vc (gp i)) (B := vc (gp j)) (C := y) (l := Function.update 0 k 1) (m := Function.update 0 k 1) (n := 0) (by linarith [ga_pos i, ga_pos j])
  --> h : ∀ (k : Fin 3), ∫ (x : Space), gto c y 0 x * (gto (ga i) (vc (gp i)) (Function.update 0 k 1) x * gto (ga j) (vc (gp j)) (Function.update 0 k 1) x) = ∏ k_1, qm_triple (ga i) ((vc (gp i)).ofLp k_1) (Function.update 0 k 1 k_1) (ga j) ((vc (gp j)).ofLp k_1) (Function.update 0 k 1 k_1) c (y.ofLp k_1) (0 k_1)
  have e (a A b B c C) : qm_triple a A 0 b B 0 c C 0 = tr0 a A b B c C := by
    simp [qm_triple, tr0, qe0, qe1]
  have e1 (a A b B c C) : qm_triple a A 1 b B 1 c C 0 = tr0 a A b B c C * (((a*A+b*B+c*C)/(a+b+c)-A)*((a*A+b*B+c*C)/(a+b+c)-B)+1/(2*(a+b+c))) := by
    simp [qm_triple, tr0, qe0, qe1]
  have p (i k x) : pd (unit k) (Gf i) x = -2 * gn i * ga i * gto (ga i) (vc (gp i)) (Function.update 0 k 1) x := by
    unfold Gf; rw [pd_mul (differentiableAt_const _) (dgs _ _ _), gs_gto, pd_gto]; simp [pd_const]; /-> ⊢ gn i * (2 * ga i * …) = 2 * gn i * ga i * gto (ga i) (vc (gp i)) (Function.update 0 k 1) x -/ ring
  have q (k) := Eq.trans (a := wp (gs c y) (pd (unit k) (Gf i)) (pd (unit k) (Gf j))) (by
    --> k : Fin 3
    --> ⊢ … = 4 * gn i * gn j * ga i * ga j * ∫ (x : Space), gto c y 0 x * (gto (ga i) (vc (gp i)) (Function.update 0 k 1) x * gto (ga j) (vc (gp j)) (Function.update 0 k 1) x)
    simp only [wp, p, gs_gto, ← integral_const_mul]; congr 1; ext; ring) (congrArg (4 * gn i * gn j * ga i * ga j * ·) (h k))
  --> q : ∀ (k : Fin 3), wp (gs c y) (pd (unit k) (Gf i)) (pd (unit k) (Gf j)) = 4 * gn i * gn j * ga i * ga j * ∏ k_1, qm_triple (ga i) ((vc (gp i)).ofLp k_1) (Function.update 0 k 1 k_1) (ga j) ((vc (gp j)).ofLp k_1) (Function.update 0 k 1 k_1) c (y.ofLp k_1) (0 k_1)
  simp only [q, Fin.sum_univ_three, Fin.prod_univ_three]
  simp [e, e1, tri1, tri0, tr1]; ring
theorem ipG (i j) : ip (Gf i) (Gf j) = tri0 i j 0 0 0 0 := by simpa [wp, gs, ip] using tri0_eq i j le_rfl 0
theorem kinG (i j) : kin (Gf i) (Gf j) = tri1 i j 0 0 0 0 / 2 := by
  have := tri1_eq i j le_rfl 0
  --> this : ∑ k, wp (gs 0 0) (pd (unit k) (Gf i)) (pd (unit k) (Gf j)) = tri1 i j 0 (WithLp.ofLp 0 0) (WithLp.ofLp 0 1) (WithLp.ofLp 0 2)
  simp [wp, gs] at this
  --> this : ∑ k, ∫ (x : Space), pd (unit k) (Gf i) x * pd (unit k) (Gf j) x = tri1 i j 0 0 0 0
  simp only [← this, kin, form₁, zero_mul, add_zero, ← sum_div, integral_div]
  --> ⊢ (∫ (a : Space), ∑ i_1, pd (unit i_1) (Gf i) a * pd (unit i_1) (Gf j) a) / 2 = (∑ k, ∫ (x : Space), pd (unit k) (Gf i) x * pd (unit k) (Gf j) x) / 2
  rw [integral_finsetSum]; intros; /-> i✝ : Fin 3;  a✝ : i✝ ∈ univ  ⊢ Integrable (fun a => pd (unit i✝) (Gf i) a * pd (unit i✝) (Gf j) a) volume -/ fun_prop
theorem Gmul (i j x) : Gf i x * Gf j x = pC i j * gs (ga i + ga j) (vc (pP i j)) x := by
  have := ga_pos i; have := ga_pos j
  --> this✝ : 0 < ga i;  this : 0 < ga j
  simp only [Gf, pC, gs]; rw [mul_mul_mul_comm, mul_assoc (_ * _), ← Real.exp_add, ← Real.exp_add]; congr 2
  --> ⊢ -ga i * ‖x - vc (gp i)‖ ^ 2 + -ga j * ‖x - vc (gp j)‖ ^ 2 = -(ga i * ga j / (ga i + ga j)) * ∑ k ∈ range 3, (gp i k - gp j k) ^ 2 + -(ga i + ga j) * ‖x - vc (pP i j)‖ ^ 2
  simp [nsq, sum_range_succ, pP]; field_simp; ring
theorem Om_eq {s r : ℝ} (hs : 0 < s) (hr : 0 ≤ r) : Om s (r^2) = softCoulomb (1/√s) r := by
  unfold Om; split_ifs with h
  --> h : r ^ 2 < 1e-26  ⊢ 2 * (1 / √s) / √Real.pi * boys 0 (r ^ 2 / s) = softCoulomb (1 / √s) r
  · rw [softCoulomb_eq_boys, div_pow, Real.sq_sqrt hs.le]; congr 2; /-> ⊢ r ^ 2 / s = 1 ^ 2 / s * r ^ 2 -/ ring
  --> h : ¬r ^ 2 < 1e-26  ⊢ erf √(r ^ 2 / s) / √(r ^ 2) = softCoulomb (1 / √s) r
  · rw [softCoulomb_eq_erf _ (by rintro rfl; norm_num at h), Real.sqrt_div' _ hs.le, Real.sqrt_sq hr]; congr 2; /-> ⊢ r / √s = 1 / √s * r -/ ring
theorem Om_boys {s r : ℝ} (hs : 0 < s) (hr : 0 ≤ r) : Om (1/s) (r^2) = 2 * √s / √Real.pi * boys 0 (s * r^2) := by
  rw [Om_eq (by positivity) hr, softCoulomb_eq_boys]; /-> ⊢ 2 * (1 / √(1 / s)) / √Real.pi * boys 0 ((1 / √(1 / s)) ^ 2 * r ^ 2) = 2 * √s / √Real.pi * boys 0 (s * r ^ 2) -/ simp [hs.le]
theorem hG0 (p P x) : hermiteGauss p 0 (P - x) = gs p P x := by rw [hermiteGauss_zero, norm_sub_rev, gs]
theorem hC0 (p) (P Q : Space) : hermiteCoulomb 0 p 0 (P - Q) = boys 0 (p * ‖P - Q‖^2) := by
  rw [show (0 : Fin 3 → ℕ) = ![0,0,0] by decide, hermiteCoulomb_zero, nsq]; simp
theorem vol_eq {p} (h : 0 < p) : vol p = Real.pi / p * (√Real.pi / √p) := by
  rw [vol, pow_succ, Real.sq_sqrt (by positivity), Real.sqrt_div' _ h.le]
theorem cou_gs {p q} (hp : 0 < p) (hq : 0 < q) (c d P Q) : cou (fun x => c * gs p (vc P) x) (fun x => d * gs q (vc Q) x) = c * vol p * (d * vol q * Om (1/p+1/q) (∑ k ∈ range 3, (P k - Q k)^2)) := by
  rw [bcou.smul, bcou.smul' (trial_gs hp _) (trial_gs hq _)]
  --> ⊢ c * (d * cou (gs p (vc P)) (gs q (vc Q))) = …
  have := hermiteGauss_repulsion (l := 0) (m := 0) (P := vc P) (Q := vc Q) hp hq
  --> this : ∫ (x : Space) (y : Space), hermiteGauss p 0 (vc P - x) * hermiteGauss q 0 (vc Q - y) / ‖x - y‖ = 2 * Real.pi ^ 2 * √(Real.pi / (p + q)) / (p * q) * ((-1) ^ (0 0 + 0 1 + 0 2) * hermiteCoulomb 0 (p * q / (p + q)) (0 + 0) (vc P - vc Q))
  simp only [hG0, add_zero, hC0, Pi.zero_apply] at this
  --> this : ∫ (x : Space) (y : Space), gs p (vc P) x * gs q (vc Q) y / ‖x - y‖ = … * ((-1) ^ 0 * boys 0 (p * q / (p + q) * ‖vc P - vc Q‖ ^ 2))
  rw [cou, this, ← vsq, show 1/p+1/q = 1/(p*q/(p+q)) by field_simp; ring, Om_boys (by positivity) (norm_nonneg _), vol_eq hp, vol_eq hq, Real.sqrt_div (by positivity), Real.sqrt_div (by positivity), Real.sqrt_mul hp.le]
  --> ⊢ c * (d * (2 * Real.pi ^ 2 * (√Real.pi / √(p + q)) / (p * q) * ((-1) ^ 0 * boys 0 (p * q / (p + q) * ‖vc P - vc Q‖ ^ 2)))) = c * (Real.pi / p * (√Real.pi / √p)) * (d * (Real.pi / q * (√Real.pi / √q)) * (2 * (√p * √q / √(p + q)) / √Real.pi * boys 0 (p * q / (p + q) * ‖vc P - vc Q‖ ^ 2)))
  generalize boys 0 _ = b; /-> b : ℝ  ⊢ c * (d * (… * ((-1) ^ 0 * b))) = c * (Real.pi / p * (√Real.pi / √p)) * (d * (Real.pi / q * (√Real.pi / √q)) * (2 * (√p * √q / √(p + q)) / √Real.pi * b)) -/ field_simp
theorem gab (i j) : 0 < ga i + ga j := add_pos (ga_pos i) (ga_pos j)
theorem cou4 (i j k l) : cou (fun x => Gf i x * Gf j x) (fun x => Gf k x * Gf l x) = pQ i j * (pQ k l * Om (pS i j + pS k l) (∑ t ∈ range 3, (pP i j t - pP k l t)^2)) := by
  simp only [Gmul]; /-> ⊢ (cou (fun x => pC i j * gs (ga i + ga j) (vc (pP i j)) x) fun x => pC k l * gs (ga k + ga l) (vc (pP k l)) x) = … -/ exact cou_gs (gab _ _) (gab _ _) ..
theorem nucG (i j Q) : wp (fun x => 1/‖x - vc Q‖) (Gf i) (Gf j) = pQ i j * Om (pS i j) (∑ k ∈ range 3, (pP i j k - Q k)^2) := by
  have hp := gab i j
  --> hp : 0 < ga i + ga j
  have := hermiteGauss_coulomb (l := 0) (P := vc (pP i j)) (C := vc Q) hp
  --> this : ∫ (x : Space), 1 / ‖x - vc Q‖ * hermiteGauss (ga i + ga j) 0 (vc (pP i j) - x) = 2 * Real.pi / (ga i + ga j) * hermiteCoulomb 0 (ga i + ga j) 0 (vc (pP i j) - vc Q)
  simp only [hG0, hC0] at this
  --> this : ∫ (x : Space), 1 / ‖x - vc Q‖ * gs (ga i + ga j) (vc (pP i j)) x = 2 * Real.pi / (ga i + ga j) * boys 0 ((ga i + ga j) * ‖vc (pP i j) - vc Q‖ ^ 2)
  simp only [wp, Gmul, mul_left_comm _ (pC i j), integral_const_mul]
  --> ⊢ pC i j * ∫ (a : Space), 1 / ‖a - vc Q‖ * gs (ga i + ga j) (vc (pP i j)) a = …
  rw [this, pQ, pS, ← vsq, Om_boys hp (norm_nonneg _), vol_eq hp]; /-> ⊢ pC i j * (2 * Real.pi / (ga i + ga j) * boys 0 ((ga i + ga j) * ‖vc (pP i j) - vc Q‖ ^ 2)) = pC i j * (Real.pi / (ga i + ga j) * (√Real.pi / √(ga i + ga j))) * (2 * √(ga i + ga j) / √Real.pi * boys 0 ((ga i + ga j) * ‖vc (pP i j) - vc Q‖ ^ 2)) -/ field_simp
theorem bis_spec (x : ℝ) (k lo : ℕ) : (bis x k lo (2^k) = lo ∨ (bis x k lo (2^k) : ℝ) ≤ x) ∧ (bis x k lo (2^k) + 1 = lo + 2^k ∨ x < bis x k lo (2^k) + 1) := by
  induction k generalizing lo with
  --> ⊢ (bis x 0 lo (2 ^ 0) = lo ∨ ↑(bis x 0 lo (2 ^ 0)) ≤ x) ∧ (bis x 0 lo (2 ^ 0) + 1 = lo + 2 ^ 0 ∨ x < ↑(bis x 0 lo (2 ^ 0)) + 1)
  | zero => rw [bis]; simp
  | succ k ih =>
    --> ih : ∀ (lo : ℕ), (bis x k lo (2 ^ k) = lo ∨ ↑(bis x k lo (2 ^ k)) ≤ x) ∧ (bis x k lo (2 ^ k) + 1 = lo + 2 ^ k ∨ x < ↑(bis x k lo (2 ^ k)) + 1)
    --> ⊢ (bis x (k + 1) lo (2 ^ (k + 1)) = lo ∨ ↑(bis x (k + 1) lo (2 ^ (k + 1))) ≤ x) ∧ (bis x (k + 1) lo (2 ^ (k + 1)) + 1 = lo + 2 ^ (k + 1) ∨ x < ↑(bis x (k + 1) lo (2 ^ (k + 1))) + 1)
    rw [bis]; simp only [Nat.succ_ne_zero, if_false, Nat.add_sub_cancel, show 2^(k+1)/2 = 2^k by omega]
    --> ⊢ (bis x k (if x < ↑(lo + 2 ^ k) then lo else lo + 2 ^ k) (2 ^ k) = lo ∨ ↑(bis x k (if x < ↑(lo + 2 ^ k) then lo else lo + 2 ^ k) (2 ^ k)) ≤ x) ∧ (bis x k (if x < ↑(lo + 2 ^ k) then lo else lo + 2 ^ k) (2 ^ k) + 1 = lo + 2 ^ (k + 1) ∨ x < ↑(bis x k (if x < ↑(lo + 2 ^ k) then lo else lo + 2 ^ k) (2 ^ k)) + 1)
    split_ifs with h
    --> h : x < ↑(lo + 2 ^ k)
    --> ⊢ (bis x k lo (2 ^ k) = lo ∨ ↑(bis x k lo (2 ^ k)) ≤ x) ∧ (bis x k lo (2 ^ k) + 1 = lo + 2 ^ (k + 1) ∨ x < ↑(bis x k lo (2 ^ k)) + 1)
    · refine ⟨(ih lo).1, .inr ((ih lo).2.elim (fun e => ?_) id)⟩
      --> e : bis x k lo (2 ^ k) + 1 = lo + 2 ^ k  ⊢ x < ↑(bis x k lo (2 ^ k)) + 1
      rw [← e] at h; /-> h : x < ↑(bis x k lo (2 ^ k) + 1) -/ exact_mod_cast h
    --> h : ¬x < ↑(lo + 2 ^ k)
    --> ⊢ (bis x k (lo + 2 ^ k) (2 ^ k) = lo ∨ ↑(bis x k (lo + 2 ^ k) (2 ^ k)) ≤ x) ∧ (bis x k (lo + 2 ^ k) (2 ^ k) + 1 = lo + 2 ^ (k + 1) ∨ x < ↑(bis x k (lo + 2 ^ k) (2 ^ k)) + 1)
    · refine ⟨.inr ((ih _).1.elim (fun e => ?_) id), (ih _).2.imp (by omega) id⟩
      --> e : bis x k (lo + 2 ^ k) (2 ^ k) = lo + 2 ^ k  ⊢ ↑(bis x k (lo + 2 ^ k) (2 ^ k)) ≤ x
      rw [e]; /-> ⊢ ↑(lo + 2 ^ k) ≤ x -/ linarith
theorem fx_ok {x : ℝ} {k : ℕ} (h0 : 0 ≤ x ∨ 0 < fx x k) (h1 : x ≤ 2^k ∨ fx x k + 1 < 2^k) : |fx x k - x| ≤ 1 := by
  have := bis_spec (x+0.37) k 0
  --> this : (bis (x + 0.37) k 0 (2 ^ k) = 0 ∨ ↑(bis (x + 0.37) k 0 (2 ^ k)) ≤ x + 0.37) ∧ (bis (x + 0.37) k 0 (2 ^ k) + 1 = 0 + 2 ^ k ∨ x + 0.37 < ↑(bis (x + 0.37) k 0 (2 ^ k)) + 1)
  rw [show bis (x+0.37) k 0 (2^k) = fx x k from rfl, zero_add] at this
  --> this : (fx x k = 0 ∨ ↑(fx x k) ≤ x + 0.37) ∧ (fx x k + 1 = 2 ^ k ∨ x + 0.37 < ↑(fx x k) + 1)
  obtain ⟨a, b⟩ := this
  --> a : fx x k = 0 ∨ ↑(fx x k) ≤ x + 0.37;  b : fx x k + 1 = 2 ^ k ∨ x + 0.37 < ↑(fx x k) + 1
  rw [abs_le]; constructor
  --> ⊢ -1 ≤ ↑(fx x k) - x
  · rcases b with b | b
    --> b : fx x k + 1 = 2 ^ k
    · have : (fx x k : ℝ) + 1 = 2^k := by exact_mod_cast b
      linarith [h1.resolve_right (by omega)]
    --> b : x + 0.37 < ↑(fx x k) + 1
    · linarith
  --> ⊢ ↑(fx x k) - x ≤ 1
  · rcases a with a | a
    --> a : fx x k = 0
    · rw [a, Nat.cast_zero]; /-> ⊢ 0 - x ≤ 1 -/ linarith [h0.resolve_right (by omega)]
    --> a : ↑(fx x k) ≤ x + 0.37
    · linarith
theorem sum_tri (n) (f : ℕ → ℕ → ℝ) (h : ∀ i j, f i j = f j i) : ∑ i ∈ range n, ∑ j ∈ range n, f i j = ∑ i ∈ range n, ∑ j ∈ range (i+1), tw i j * f i j := …  -- left out, as it's much like another proof
theorem sc {n : ℕ} {f g : ℕ → ℝ} (h : ∀ i < n, f i = g i) : ∑ i ∈ range n, f i = ∑ i ∈ range n, g i := sum_congr rfl fun i hi => h i (mem_range.1 hi)
theorem sle {n : ℕ} {f g : ℕ → ℝ} (h : ∀ i < n, f i ≤ g i) : ∑ i ∈ range n, f i ≤ ∑ i ∈ range n, g i := sum_le_sum fun i hi => h i (mem_range.1 hi)
theorem sabs {n : ℕ} {f g e : ℕ → ℝ} (h : ∀ i < n, |f i - g i| ≤ e i) : |∑ i ∈ range n, f i - ∑ i ∈ range n, g i| ≤ ∑ i ∈ range n, e i := by
  rw [← sum_sub_distrib]; exact (abs_sum_le_sum_abs _ _).trans (sle h)
theorem quad_err {n : ℕ} {A B : ℕ → ℕ → ℝ} {e : ℝ} (h : ∀ i < n, ∀ j < n, |A i j - B i j| ≤ e) (x) : quad n A x ≤ quad n B x + n * e * ∑ i ∈ range n, x i ^ 2 := by
  have := (le_abs_self _).trans (abs_quad_le (n := n) (A := fun i j => A i j - B i j) x)
  --> this : quad n (fun i j => A i j - B i j) x ≤ ∑ i ∈ range n, (∑ j ∈ range n, (|A i j - B i j| + |A j i - B j i|) / 2) * x i ^ 2
  rw [quad_sub] at this; rw [← sub_le_iff_le_add', mul_sum]
  --> this : quad n A x - quad n B x ≤ ∑ i ∈ range n, (∑ j ∈ range n, (|A i j - B i j| + |A j i - B j i|) / 2) * x i ^ 2
  --> ⊢ quad n A x - quad n B x ≤ ∑ i ∈ range n, ↑n * e * x i ^ 2
  refine this.trans (sle fun i hi => mul_le_mul_of_nonneg_right ?_ (sq_nonneg _))
  --> i : ℕ;  hi : i < n  ⊢ ∑ j ∈ range n, (|A i j - B i j| + |A j i - B j i|) / 2 ≤ ↑n * e
  exact (sle (g := fun _ => e) fun j hj => by linarith [h i hi j hj, h j hj i hi]).trans (by simp)
def nuR (A : ℕ) : Space := vc fun k => nuQ A k / 1000
def Vn (x : Space) : ℝ := ∑ A ∈ range 6, nuZ A * (1/‖x - nuR A‖)
@[fun_prop] theorem wVn : Weight Vn := by unfold Vn; /-> ⊢ Weight fun x => ∑ A ∈ range 6, nuZ A * (1 / ‖x - nuR A‖) -/ fun_prop
theorem nuclei_eq : nuclei = [0,1,2,3,4,5].map fun A => (nuZ A, nuR A) := by
  simp only [nuclei, List.map, List.cons.injEq, Prod.mk.injEq, and_true]
  --> ⊢ (5 = nuZ 0 ∧ !₂[-6.515, -0.369, 0] = nuR 0) ∧ (1 = nuZ 1 ∧ !₂[-3.622, -6e-3, 0] = nuR 1) ∧ (4 = nuZ 2 ∧ !₂[4.838, -1.571, 0] = nuR 2) ∧ (6 = nuZ 3 ∧ !₂[2.603, 0.665, 0] = nuR 3) ∧ (4 = nuZ 4 ∧ !₂[-0.531, 0.381, 0] = nuR 4) ∧ 1 = nuZ 5 ∧ !₂[3.353, 2.617, 0] = nuR 5
  and_intros <;> first | (ext k; fin_cases k <;> norm_num [nuR, nuQ]) | norm_num [nuZ]
theorem wp_sum (n) (c : ℕ → ℝ) {V : ℕ → Fn} (hV : ∀ i, Weight (V i)) {f g} (hf : Trial f) (hg : Trial g) : wp (fun x => ∑ i ∈ range n, c i * V i x) f g = ∑ i ∈ range n, c i * wp (V i) f g := by
  simp only [wp, sum_mul, mul_assoc]; rw [integral_finsetSum]; /-> ⊢ ∑ i ∈ range n, ∫ (a : Space), c i * (V i a * (f a * g a)) = ∑ i ∈ range n, c i * ∫ (x : Space), V i x * (f x * g x) -/ simp only [integral_const_mul]
  --> ⊢ ∀ i ∈ range n, Integrable (fun x => c i * (V i x * (f x * g x))) volume
  intro i _; have := hV i; /-> i : ℕ;  a✝ : i ∈ range n;  this : Weight (V i) -/ fun_prop
def rho {n} (w : Fin n → ℝ) (φ : Fin n → Fn) (x : Space) : ℝ := ∑ i, w i * (φ i x * φ i x)
theorem trho {n} (w : Fin n → ℝ) {φ : Fin n → Fn} (h : ∀ i, Trial (φ i)) : Trial (rho w φ) := Trial.sum _ fun i _ => by have := h i; /-> this : Trial (φ i)  ⊢ Trial fun x => w i * (φ i x * φ i x) -/ fun_prop
theorem int_rho {n} (w : Fin n → ℝ) {φ : Fin n → Fn} (h : ∀ i, Trial (φ i)) {V : Fn} (hV : Weight V) : ∫ x, V x * rho w φ x = ∑ i, w i * wp V (φ i) (φ i) := by
  simp only [rho, mul_sum, mul_left_comm (V _) (w _)]; rw [integral_finsetSum]; /-> ⊢ ∑ i, ∫ (a : Space), w i * (V a * (φ i a * φ i a)) = ∑ i, w i * wp V (φ i) (φ i) -/ simp only [integral_const_mul, wp]
  --> ⊢ ∀ i ∈ univ, Integrable (fun x => w i * (V x * (φ i x * φ i x))) volume
  intro i _; have := h i; /-> i : Fin n;  a✝ : i ∈ univ;  this : Trial (φ i) -/ fun_prop
theorem muller_eq {n} (w : Fin n → ℝ) {φ : Fin n → Fn} (h : ∀ i, Trial (φ i)) : muller nuclei w φ = nuclearRepulsion nuclei + 2 * ∑ i, w i * kin (φ i) (φ i) - 2 * ∑ i, w i * wp Vn (φ i) (φ i) + 2 * cou (rho w φ) (rho w φ) - ∑ i, ∑ j, √(w i * w j) * cou (fun x => φ i x * φ j x) (fun x => φ i x * φ j x) := by
  have a (r) : (nuclei.map fun n => n.1 / ‖r - n.2‖).sum = Vn r := by simp [nuclei_eq, Vn, sum_range_succ]; /-> ⊢ nuZ 0 / ‖r - nuR 0‖ + (nuZ 1 / ‖r - nuR 1‖ + (nuZ 2 / ‖r - nuR 2‖ + (nuZ 3 / ‖r - nuR 3‖ + (nuZ 4 / ‖r - nuR 4‖ + nuZ 5 / ‖r - nuR 5‖)))) = nuZ 0 * ‖r - nuR 0‖⁻¹ + nuZ 1 * ‖r - nuR 1‖⁻¹ + nuZ 2 * ‖r - nuR 2‖⁻¹ + nuZ 3 * ‖r - nuR 3‖⁻¹ + nuZ 4 * ‖r - nuR 4‖⁻¹ + nuZ 5 * ‖r - nuR 5‖⁻¹ -/ ring
  have b (r) : ∑ i, w i * φ i r ^ 2 = rho w φ r := by simp [rho, sq]
  have c (f) : selfRepulsion f = cou f f / 2 := rfl
  simp only [muller, hartree, electrostatic, a, b, c, gradE, mul_left_comm (Vn _), integral_const_mul, int_rho w h wVn, ← mul_div_assoc, ← sum_div, Pi.mul_def]
  --> ⊢ 2 * ∑ x, w x * kin (φ x) (φ x) + (nuclearRepulsion nuclei + (cou (fun r => 2 * rho w φ r) fun r => 2 * rho w φ r) / 2 - 2 * ∑ i, w i * wp Vn (φ i) (φ i)) - (2 * ∑ i, ∑ i_1, √(w i * w i_1) * cou (fun i_2 => φ i i_2 * φ i_1 i_2) fun i_2 => φ i i_2 * φ i_1 i_2) / 2 = nuclearRepulsion nuclei + 2 * ∑ x, w x * kin (φ x) (φ x) - 2 * ∑ i, w i * wp Vn (φ i) (φ i) + 2 * cou (rho w φ) (rho w φ) - …
  rw [bcou.smul, bcou.smul' (trho w h) (trho w h)]; /-> ⊢ 2 * ∑ x, w x * kin (φ x) (φ x) + (nuclearRepulsion nuclei + 2 * (2 * cou (rho w φ) (rho w φ)) / 2 - 2 * ∑ i, w i * wp Vn (φ i) (φ i)) - … = … -/ ring
theorem Enn_eq : nuclearRepulsion nuclei = Enn := by
  have this (i j) : √(∑ k ∈ range 3, (nuQ i k / 1000 - nuQ j k / 1000)^2) = ‖nuR i - nuR j‖ := by rw [← vsq, Real.sqrt_sq (norm_nonneg _)]; /-> ⊢ ‖(vc fun k => nuQ i k / 1000) - vc fun k => nuQ j k / 1000‖ = ‖nuR i - nuR j‖ -/ rfl
  simp only [Enn, this]; simp [nuclei_eq, nuclearRepulsion, sum_range_succ]; ring
end
end

-- Module Cr
def Cr.Facts : Prop :=
  (((3 : ℕ) ≤ (Numerics.«nT»)) ∧ (∀ «t» : ℕ, «t» < (3 : ℕ) → (((Numerics.«tq» «t») = «t») ∧ (∀ «k» : ℕ, «k» < (3 : ℕ) → ((((Numerics.«tc» «t» «k») - (Numerics.«th» «t» «k»)) ≤ (if ((«t» = (2 : ℕ)) ∧ («k» = (2 : ℕ))) then ((0 : ℝ)) else (-((256 : ℝ))))) ∧ ((256 : ℝ) ≤ … (the rest restates the numerics in Lean)
section
noncomputable section
open QM Numerics Finset
def inT (t : ℕ) (X : Space) : Prop := ∀ k : Fin 3, |X k - tc t k| ≤ th t k
theorem leaf (F : Cr.Facts) (q) (hq : q < 3) (X : Space) (h : ∀ k, |X k| ≤ 256) (z : q = 2 → 0 ≤ X 2) : ∃ t < nT, tk t = 0 ∧ tq t = q ∧ inT t X := by
  have : ∀ m t, nT ≤ t + m → t < nT → tq t = q → inT t X → ∃ t < nT, tk t = 0 ∧ tq t = q ∧ inT t X := by
    intro m; induction m with
    --> ⊢ ∀ (t : ℕ), nT ≤ t + 0 → t < nT → tq t = q → inT t X → ∃ t < nT, tk t = 0 ∧ tq t = q ∧ inT t X
    | zero => intros; /-> a✝³ : nT ≤ t✝ + 0;  a✝² : t✝ < nT;  a✝¹ : tq t✝ = q;  a✝ : inT t✝ X -/ omega
    | succ m ih =>
      --> m : ℕ
      --> ih : ∀ (t : ℕ), nT ≤ t + m → t < nT → tq t = q → inT t X → ∃ t < nT, tk t = 0 ∧ tq t = q ∧ inT t X
      --> ⊢ ∀ (t : ℕ), nT ≤ t + (m + 1) → t < nT → tq t = q → inT t X → ∃ t < nT, tk t = 0 ∧ tq t = q ∧ inT t X
      intro t a b c d
      --> t : ℕ;  a : nT ≤ t + (m + 1);  b : t < nT;  c : tq t = q;  d : inT t X
      obtain e | ⟨e1, e2, e3, e4, e⟩ := F.2.1 t b
      --> e : tk t = 0
      · exact ⟨t, b, e, c, d⟩
      --> e1 : t < tk t;  e2 : tk t + 1 < nT;  e3 : tq (tk t) = tq t;  e4 : tq (tk t + 1) = tq t
      --> e : ∀ k < 3, tc (tk t) k - th (tk t) k ≤ tc t k - th t k ∧ tc t k + th t k ≤ tc (tk t + 1) k + th (tk t + 1) k ∧ (if k = tl t then tc t k else tc t k + th t k) ≤ tc (tk t) k + th (tk t) k ∧ tc (tk t + 1) k - th (tk t + 1) k ≤ if k = tl t then tc t k else tc t k - th t k
      by_cases s : ∃ k : Fin 3, k.1 = tl t ∧ X k ≤ tc t k
      --> s : ∃ k, ↑k = tl t ∧ X.ofLp k ≤ tc t ↑k
      · refine ih (tk t) (by omega) (by omega) (by omega) fun k => ?_
        --> k : Fin 3  ⊢ |X.ofLp k - tc (tk t) ↑k| ≤ th (tk t) ↑k
        obtain ⟨p1, p2, p3, -⟩ := e k k.2; have := abs_le.1 (d k); obtain ⟨j, j1, j2⟩ := s
        --> p1 : tc (tk t) ↑k - th (tk t) ↑k ≤ tc t ↑k - th t ↑k
        --> p2 : tc t ↑k + th t ↑k ≤ tc (tk t + 1) ↑k + th (tk t + 1) ↑k
        --> p3 : (if ↑k = tl t then tc t ↑k else tc t ↑k + th t ↑k) ≤ tc (tk t) ↑k + th (tk t) ↑k
        --> this : -th t ↑k ≤ X.ofLp k - tc t ↑k ∧ X.ofLp k - tc t ↑k ≤ th t ↑k;  j : Fin 3;  j1 : ↑j = tl t
        --> j2 : X.ofLp j ≤ tc t ↑j
        refine abs_le.2 ⟨by linarith, ?_⟩; split_ifs at p3 with z
        --> z : ↑k = tl t;  p3 : tc t ↑k ≤ tc (tk t) ↑k + th (tk t) ↑k  ⊢ X.ofLp k - tc (tk t) ↑k ≤ th (tk t) ↑k
        · obtain rfl : j = k := by omega
          --> ⊢ X.ofLp j - tc (tk t) ↑j ≤ th (tk t) ↑j
          linarith
        --> z : ¬↑k = tl t;  p3 : tc t ↑k + th t ↑k ≤ tc (tk t) ↑k + th (tk t) ↑k
        --> ⊢ X.ofLp k - tc (tk t) ↑k ≤ th (tk t) ↑k
        · linarith
      --> s : ¬∃ k, ↑k = tl t ∧ X.ofLp k ≤ tc t ↑k
      · refine ih (tk t + 1) (by omega) (by omega) (by omega) fun k => ?_
        --> k : Fin 3  ⊢ |X.ofLp k - tc (tk t + 1) ↑k| ≤ th (tk t + 1) ↑k
        obtain ⟨p1, p2, -, p3⟩ := e k k.2; have := abs_le.1 (d k)
        --> p1 : tc (tk t) ↑k - th (tk t) ↑k ≤ tc t ↑k - th t ↑k
        --> p2 : tc t ↑k + th t ↑k ≤ tc (tk t + 1) ↑k + th (tk t + 1) ↑k
        --> p3 : tc (tk t + 1) ↑k - th (tk t + 1) ↑k ≤ if ↑k = tl t then tc t ↑k else tc t ↑k - th t ↑k
        --> this : -th t ↑k ≤ X.ofLp k - tc t ↑k ∧ X.ofLp k - tc t ↑k ≤ th t ↑k
        refine abs_le.2 ⟨?_, by linarith⟩; split_ifs at p3 with z
        --> z : ↑k = tl t;  p3 : tc (tk t + 1) ↑k - th (tk t + 1) ↑k ≤ tc t ↑k
        --> ⊢ -th (tk t + 1) ↑k ≤ X.ofLp k - tc (tk t + 1) ↑k
        · linarith [not_le.1 fun h => s ⟨k, z, h⟩]
        --> z : ¬↑k = tl t;  p3 : tc (tk t + 1) ↑k - th (tk t + 1) ↑k ≤ tc t ↑k - th t ↑k
        --> ⊢ -th (tk t + 1) ↑k ≤ X.ofLp k - tc (tk t + 1) ↑k
        · linarith
  refine this nT q (by omega) (by have := F.1.1; omega) (F.1.2 q hq).1 fun k => ?_
  --> k : Fin 3  ⊢ |X.ofLp k - tc q ↑k| ≤ th q ↑k
  obtain ⟨a, b⟩ := (F.1.2 q hq).2 k k.2; have := abs_le.1 (h k)
  --> a : tc q ↑k - th q ↑k ≤ if q = 2 ∧ ↑k = 2 then 0 else -256;  b : 256 ≤ tc q ↑k + th q ↑k
  --> this : -256 ≤ X.ofLp k ∧ X.ofLp k ≤ 256
  refine abs_le.2 ⟨?_, by linarith⟩; split_ifs at a with e <;> (try push_cast at a)
  --> e : q = 2 ∧ ↑k = 2;  a : tc q ↑k - th q ↑k ≤ 0  ⊢ -th q ↑k ≤ X.ofLp k - tc q ↑k
  · obtain rfl : k = 2 := by omega
    --> ⊢ -th q ↑2 ≤ X.ofLp 2 - tc q ↑2
    linarith [z e.1]
  --> e : ¬(q = 2 ∧ ↑k = 2);  a : tc q ↑k - th q ↑k ≤ -256  ⊢ -th q ↑k ≤ X.ofLp k - tc q ↑k
  · linarith
theorem far_ok (n o) (c : ℕ → ℝ) (h : ∀ j < n, ∀ k < 3, |gp (o+j) k| ≤ 56) {X : Space} {k} (hk : 256 < |X k|) : |∑ j ∈ range n, c j * gs (ga (o+j)) (vc (gp (o+j))) X| ≤ ∑ j ∈ range n, |c j| * Real.exp (-ga (o+j) * 40000) := by
  refine (abs_sum_le_sum_abs _ _).trans (sle fun j hj => ?_)
  --> j : ℕ;  hj : j < n
  --> ⊢ |c j * gs (ga (o + j)) (vc (gp (o + j))) X| ≤ |c j| * Real.exp (-ga (o + j) * 40000)
  rw [abs_mul, abs_of_pos (gs_pos _ _ _), gs, neg_mul, neg_mul]; have := ga_pos (o+j); gcongr
  --> this : 0 < ga (o + j)  ⊢ 40000 ≤ ‖X - vc (gp (o + j))‖ ^ 2
  have a : |X k - gp (o+j) k| ≤ _ := PiLp.norm_apply_le (X - vc (gp (o+j))) k
  --> a : |X.ofLp k - gp (o + j) ↑k| ≤ ‖X - vc (gp (o + j))‖
  have := abs_sub_abs_le_abs_sub (X k) (gp (o+j) k); have := h j hj k k.2; /-> this✝ : |X.ofLp k| - |gp (o + j) ↑k| ≤ |X.ofLp k - gp (o + j) ↑k|;  this : |gp (o + j) ↑k| ≤ 56 -/ nlinarith
section
variable {X : Space} {x y z u v w : ℝ} (h0 : |X 0 - x| ≤ u) (h1 : |X 1 - y| ≤ v) (h2 : |X 2 - z| ≤ w)
include h0 h1 h2
theorem gsup_ok (c) {a} (ha : 0 < a) (P : ℕ → ℝ) : c * gs a (vc P) X ≤ gsup c a (x - P 0) (y - P 1) (z - P 2) u v w := by
  have k {X x u : ℝ} (p) (h : |X - x| ≤ u) : max (|x-p| - u) 0 ^ 2 ≤ (X - p)^2 := by
    rw [← sq_abs (X-p)]; gcongr; rw [abs_sub_comm] at h; /-> h : |x - X| ≤ u  ⊢ max (|x - p| - u) 0 ≤ |X - p| -/ exact max_le (by linarith [abs_sub_le x X p]) (abs_nonneg _)
  unfold gsup; split_ifs with h
  --> h : c ≤ 0  ⊢ c * gs a (vc P) X ≤ 0
  · simpa using mul_nonpos_of_nonpos_of_nonneg h (gs_pos a (vc P) X).le
  --> h : ¬c ≤ 0
  --> ⊢ c * gs a (vc P) X ≤ c * Real.exp (-a * (max (|x - P 0| - u) 0 ^ 2 + max (|y - P 1| - v) 0 ^ 2 + max (|z - P 2| - w) 0 ^ 2))
  · rw [gs, nsq]; /-> ⊢ c * Real.exp (-a * ((X.ofLp 0 - (vc P).ofLp 0) ^ 2 + (X.ofLp 1 - (vc P).ofLp 1) ^ 2 + (X.ofLp 2 - (vc P).ofLp 2) ^ 2)) ≤ … -/ exact mul_le_mul_of_nonneg_left (Real.exp_le_exp.2 (mul_le_mul_of_nonpos_left (add_le_add (add_le_add (k _ h0) (k _ h1)) (k _ h2)) (by linarith))) (by linarith)
theorem dot_le (p q r : ℝ) : |p * (X 0 - x) + q * (X 1 - y) + r * (X 2 - z)| ≤ |p| * u + |q| * v + |r| * w := by
  refine (abs_add_three _ _ _).trans ?_; simp only [abs_mul]; /-> ⊢ |p| * |X.ofLp 0 - x| + |q| * |X.ofLp 1 - y| + |r| * |X.ofLp 2 - z| ≤ |p| * u + |q| * v + |r| * w -/ gcongr
theorem gA_ok (c) {a} (ha : 0 < a) (P : ℕ → ℝ) : c * gs a (vc P) X ≤ gA (gE c a (x - P 0) (y - P 1) (z - P 2) u v w) c a (x - P 0) (y - P 1) (z - P 2) u v w + gE c a (x - P 0) (y - P 1) (z - P 2) u v w * -(2 * a * ((x - P 0) * (X 0 - x) + (y - P 1) * (X 1 - y) + (z - P 2) * (X 2 - z))) := by
  set t := -(2 * a * ((x - P 0) * (X 0 - x) + (y - P 1) * (X 1 - y) + (z - P 2) * (X 2 - z))) with ht
  --> ⊢ c * gs a (vc P) X ≤ … + … * t
  have e : gs a (vc P) X = Real.exp (-a * ((x - P 0)*(x - P 0)+(y - P 1)*(y - P 1)+(z - P 2)*(z - P 2) + (|X 0 - x|^2+|X 1 - y|^2+|X 2 - z|^2))) * Real.exp t := by
    rw [← Real.exp_add, gs, nsq, ht]; simp; /-> ⊢ -(a * ((X.ofLp 0 - P 0) ^ 2 + (X.ofLp 1 - P 1) ^ 2 + (X.ofLp 2 - P 2) ^ 2)) = -(a * (… + ((X.ofLp 0 - x) ^ 2 + (X.ofLp 1 - y) ^ 2 + (X.ofLp 2 - z) ^ 2))) + -(2 * a * ((x - P 0) * (X.ofLp 0 - x) + (y - P 1) * (X.ofLp 1 - y) + (z - P 2) * (X.ofLp 2 - z))) -/ ring
  unfold gA gE; split_ifs with h k
  --> h : c ≤ 0
  --> ⊢ c * gs a (vc P) X ≤ c * Real.exp (-a * ((x - P 0) * (x - P 0) + (y - P 1) * (y - P 1) + (z - P 2) * (z - P 2) + (u * u + v * v + w * w))) + c * Real.exp (-a * ((x - P 0) * (x - P 0) + (y - P 1) * (y - P 1) + (z - P 2) * (z - P 2) + (u * u + v * v + w * w))) * t
  · rw [← mul_one_add, mul_assoc, e]; refine mul_le_mul_of_nonpos_left ?_ h
    --> ⊢ … * (1 + t) ≤ Real.exp (-a * (… + (|X.ofLp 0 - x| ^ 2 + |X.ofLp 1 - y| ^ 2 + |X.ofLp 2 - z| ^ 2))) * Real.exp t
    refine (mul_le_mul_of_nonneg_left (show 1 + t ≤ Real.exp t by linarith [Real.add_one_le_exp t]) (Real.exp_pos _).le).trans ?_
    --> ⊢ … * Real.exp t ≤ …
    simp only [neg_mul, ← sq]; /-> ⊢ Real.exp (-(a * ((x - P 0) ^ 2 + (y - P 1) ^ 2 + (z - P 2) ^ 2 + (u ^ 2 + v ^ 2 + w ^ 2)))) * Real.exp t ≤ Real.exp (-(a * ((x - P 0) ^ 2 + (y - P 1) ^ 2 + (z - P 2) ^ 2 + …))) * Real.exp t -/ gcongr
  --> h : ¬c ≤ 0;  k : a * u * u < 1
  --> ⊢ c * gs a (vc P) X ≤ c * Real.exp (-a * ((x - P 0) * (x - P 0) + (y - P 1) * (y - P 1) + (z - P 2) * (z - P 2))) * (Real.exp (gZ a (x - P 0) (y - P 1) (z - P 2) u v w) - gZ a (x - P 0) (y - P 1) (z - P 2) u v w) + c * Real.exp (-a * ((x - P 0) * (x - P 0) + (y - P 1) * (y - P 1) + (z - P 2) * (z - P 2))) * t
  · have b : |t| ≤ gZ a (x - P 0) (y - P 1) (z - P 2) u v w := by
      rw [ht, abs_neg, abs_mul, abs_of_pos (by positivity), gZ]; gcongr; /-> ⊢ |(x - P 0) * (X.ofLp 0 - x) + (y - P 1) * (X.ofLp 1 - y) + (z - P 2) * (X.ofLp 2 - z)| ≤ |x - P 0| * u + |y - P 1| * v + |z - P 2| * w -/ exact dot_le h0 h1 h2 ..
    generalize gZ _ _ _ _ _ _ _ = Z at b; clear_value t
    --> Z : ℝ;  b : |t| ≤ Z  ⊢ c * gs a (vc P) X ≤ … * (Real.exp Z - Z) + …
    have m : Real.exp t ≤ Real.exp Z - Z + t := by
      have p : Real.exp |t| - |t| ≤ Real.exp Z - Z := by
        have := mul_le_mul_of_nonneg_left (Real.add_one_le_exp (Z - |t|)) (Real.exp_pos |t|).le
        --> this : Real.exp |t| * (Z - |t| + 1) ≤ Real.exp |t| * Real.exp (Z - |t|)
        rw [← Real.exp_add, add_sub_cancel] at this; /-> this : Real.exp |t| * (Z - |t| + 1) ≤ Real.exp Z -/ nlinarith only [this, b, Real.one_le_exp (abs_nonneg t)]
      rcases abs_cases t with ⟨q, r⟩ | ⟨q, r⟩ <;> rw [q] at p
      --> p : Real.exp t - t ≤ Real.exp Z - Z;  q : |t| = t;  r : 0 ≤ t
      · linarith
      --> p : Real.exp (-t) - -t ≤ Real.exp Z - Z;  q : |t| = -t;  r : t < 0
      · have := Real.sinh_le_self_iff.2 r.le; rw [Real.sinh_eq] at this; /-> this : (Real.exp t - Real.exp (-t)) / 2 ≤ t -/ linarith
    rw [← mul_add, mul_assoc, e]; have := (not_le.1 h); simp only [neg_mul]; gcongr c * (Real.exp (-(a * ?_)) * ?_)
    --> this : 0 < c
    --> ⊢ … + (z - P 2) * (z - P 2) ≤ … + (z - P 2) * (z - P 2) + (|X.ofLp 0 - x| ^ 2 + |X.ofLp 1 - y| ^ 2 + |X.ofLp 2 - z| ^ 2)
    exact le_add_of_nonneg_right (by positivity)
  --> h : ¬c ≤ 0;  k : ¬a * u * u < 1
  --> ⊢ c * gs a (vc P) X ≤ gsup c a (x - P 0) (y - P 1) (z - P 2) u v w + 0 * t
  · simpa using gsup_ok h0 h1 h2 c ha P
theorem aff_ok (n) (c : ℕ → ℝ) (J : ℕ → ℕ) : let E s := gE (c s) (ga (J s)) (x - gp (J s) 0) (y - gp (J s) 1) (z - gp (J s) 2) u v w
    let D k p := ∑ s ∈ range n, E s * ga (J s) * (p - gp (J s) k)
    ∑ s ∈ range n, c s * gs (ga (J s)) (vc (gp (J s))) X ≤ ∑ s ∈ range n, gA (E s) (c s) (ga (J s)) (x - gp (J s) 0) (y - gp (J s) 1) (z - gp (J s) 2) u v w + 2 * (|D 0 x| * u + |D 1 y| * v + |D 2 z| * w) := by
  intro E D
  --> E : ℕ → ℝ;  D : ℕ → ℝ → ℝ
  --> ⊢ ∑ s ∈ range n, c s * gs (ga (J s)) (vc (gp (J s))) X ≤ ∑ s ∈ range n, gA (E s) (c s) (ga (J s)) (x - gp (J s) 0) (y - gp (J s) 1) (z - gp (J s) 2) u v w + 2 * (|D 0 x| * u + |D 1 y| * v + |D 2 z| * w)
  refine (sle fun s _ => gA_ok h0 h1 h2 (c s) (ga_pos (J s)) (gp (J s))).trans ?_
  --> ⊢ ∑ i ∈ range n, (gA (gE (c i) (ga (J i)) (x - gp (J i) 0) (y - gp (J i) 1) (z - gp (J i) 2) u v w) (c i) (ga (J i)) (x - gp (J i) 0) (y - gp (J i) 1) (z - gp (J i) 2) u v w + gE (c i) (ga (J i)) (x - gp (J i) 0) (y - gp (J i) 1) (z - gp (J i) 2) u v w * -(2 * ga (J i) * ((x - gp (J i) 0) * (X.ofLp 0 - x) + (y - gp (J i) 1) * (X.ofLp 1 - y) + (z - gp (J i) 2) * (X.ofLp 2 - z)))) ≤ …
  rw [sum_add_distrib]; refine add_le_add le_rfl (le_trans (le_of_eq ?_) (mul_le_mul_of_nonneg_left ((neg_le_abs _).trans (dot_le h0 h1 h2 _ _ _)) two_pos.le))
  --> ⊢ ∑ x_1 ∈ range n, gE (c x_1) (ga (J x_1)) (x - gp (J x_1) 0) (y - gp (J x_1) 1) (z - gp (J x_1) 2) u v w * -(2 * ga (J x_1) * ((x - gp (J x_1) 0) * (X.ofLp 0 - x) + (y - gp (J x_1) 1) * (X.ofLp 1 - y) + (z - gp (J x_1) 2) * (X.ofLp 2 - z))) = 2 * -(D 0 x * (X.ofLp 0 - x) + D 1 y * (X.ofLp 1 - y) + D 2 z * (X.ofLp 2 - z))
  simp only [D, E, sum_mul, ← sum_add_distrib, ← sum_neg_distrib, mul_sum]; /-> ⊢ … = ∑ i ∈ range n, 2 * -(gE (c i) (ga (J i)) (x - gp (J i) 0) (y - gp (J i) 1) (z - gp (J i) 2) u v w * ga (J i) * (x - gp (J i) 0) * (X.ofLp 0 - x) + gE (c i) (ga (J i)) (x - gp (J i) 0) (y - gp (J i) 1) (z - gp (J i) 2) u v w * ga (J i) * (y - gp (J i) 1) * (X.ofLp 1 - y) + gE (c i) (ga (J i)) (x - gp (J i) 0) (y - gp (J i) 1) (z - gp (J i) 2) u v w * ga (J i) * (z - gp (J i) 2) * (X.ofLp 2 - z)) -/ exact sc fun _ _ => by ring
end
theorem crec_ok (q g b) (X : Space) (n) : ∀ x y z u v w, crec n q g b x y z u v w = 0 → |X 0 - x| ≤ u → |X 1 - y| ≤ v → |X 2 - z| ≤ w → ∑ s ∈ range (lln g), cf q (lst (lof g + s)) * gs (ga (oU + lst (lof g + s))) (vc (gp (oU + lst (lof g + s)))) X ≤ b := by
  induction n with
  --> ⊢ ∀ (x y z u v w : ℝ), crec 0 q g b x y z u v w = 0 → …
  | zero => intro x y z u v w h; rw [crec] at h; /-> x y z u v w : ℝ;  h : (if 0 = 0 then 1 else if cbd q g x y z u v w < b then 0 else if w ≤ u then crec (0 - 1) q g b (x - u / 2) y z (u / 2) v w + crec (0 - 1) q g b (x + u / 2) y z (u / 2) v w else if w ≤ v then crec (0 - 1) q g b x (y - v / 2) z u (v / 2) w + crec (0 - 1) q g b x (y + v / 2) z u (v / 2) w else crec (0 - 1) q g b x y (z - w / 2) u v (w / 2) + crec (0 - 1) q g b x y (z + w / 2) u v (w / 2)) = 0 -/ simp at h
  | succ n ih =>
    --> ih : ∀ (x y z u v w : ℝ), crec n q g b x y z u v w = 0 → |X.ofLp 0 - x| ≤ u → |X.ofLp 1 - y| ≤ v → |X.ofLp 2 - z| ≤ w → ∑ s ∈ range (lln g), cf q (lst (lof g + s)) * gs (ga (oU + lst (lof g + s))) (vc (gp (oU + lst (lof g + s)))) X ≤ b
    --> ⊢ ∀ (x y z u v w : ℝ), crec (n + 1) q g b x y z u v w = 0 → …
    intro x y z u v w h h0 h1 h2
    --> x y z u v w : ℝ;  h : crec (n + 1) q g b x y z u v w = 0;  h0 : |X.ofLp 0 - x| ≤ u
    --> h1 : |X.ofLp 1 - y| ≤ v;  h2 : |X.ofLp 2 - z| ≤ w
    have k {X x u : ℝ} (h : |X - x| ≤ u) : |X - (x - u/2)| ≤ u/2 ∨ |X - (x + u/2)| ≤ u/2 := by
      rw [abs_le] at h; /-> h : -u ≤ X - x ∧ X - x ≤ u -/ refine (le_total X x).imp ?_ ?_ <;> exact fun _ => abs_le.2 ⟨by linarith, by linarith⟩
    rw [crec, if_neg (by omega)] at h; split_ifs at h with c
    --> c : cbd q g x y z u v w < b;  h : 0 = 0
    · exact le_trans (aff_ok h0 h1 h2 (lln g) (fun s => cf q (lst (lof g + s))) fun s => oU + lst (lof g + s)) c.le
    --> c : ¬cbd q g x y z u v w < b;  h✝ : w ≤ u
    --> h : crec (n + 1 - 1) q g b (x - u / 2) y z (u / 2) v w + crec (n + 1 - 1) q g b (x + u / 2) y z (u / 2) v w = 0
    all_goals obtain ⟨l, r⟩ := Nat.add_eq_zero_iff.1 h
    --> l : crec (n + 1 - 1) q g b (x - u / 2) y z (u / 2) v w = 0
    --> r : crec (n + 1 - 1) q g b (x + u / 2) y z (u / 2) v w = 0
    · exact (k h0).elim (ih _ _ _ _ _ _ l · h1 h2) (ih _ _ _ _ _ _ r · h1 h2)
    --> h✝¹ : ¬w ≤ u;  h✝ : w ≤ v
    --> h : crec (n + 1 - 1) q g b x (y - v / 2) z u (v / 2) w + crec (n + 1 - 1) q g b x (y + v / 2) z u (v / 2) w = 0
    --> l : crec (n + 1 - 1) q g b x (y - v / 2) z u (v / 2) w = 0
    --> r : crec (n + 1 - 1) q g b x (y + v / 2) z u (v / 2) w = 0
    · exact (k h1).elim (ih _ _ _ _ _ _ l h0 · h2) (ih _ _ _ _ _ _ r h0 · h2)
    --> h✝¹ : ¬w ≤ u;  h✝ : ¬w ≤ v
    --> h : crec (n + 1 - 1) q g b x y (z - w / 2) u v (w / 2) + crec (n + 1 - 1) q g b x y (z + w / 2) u v (w / 2) = 0
    --> l : crec (n + 1 - 1) q g b x y (z - w / 2) u v (w / 2) = 0
    --> r : crec (n + 1 - 1) q g b x y (z + w / 2) u v (w / 2) = 0
    · exact (k h2).elim (ih _ _ _ _ _ _ l h0 h1) (ih _ _ _ _ _ _ r h0 h1)
theorem crude_pt (F : Cr.Facts) (q) (hq : q < 2) (X : Space) : ∑ j ∈ range nC, cf q j * gs (ga (oU+j)) (vc (gp (oU+j))) X ≤ cb q := by
  have ⟨_, _, L, ⟨a, _, b⟩, _⟩ := F
  --> left✝² : 3 ≤ nT ∧ ∀ t < 3, tq t = t ∧ ∀ k < 3, (tc t k - th t k ≤ if t = 2 ∧ k = 2 then 0 else -256) ∧ 256 ≤ tc t k + th t k
  --> left✝¹ : ∀ t < nT, tk t = 0 ∨ t < tk t ∧ tk t + 1 < nT ∧ tq (tk t) = tq t ∧ tq (tk t + 1) = tq t ∧ ∀ k < 3, tc (tk t) k - th (tk t) k ≤ tc t k - th t k ∧ tc t k + th t k ≤ tc (tk t + 1) k + th (tk t + 1) k ∧ (if k = tl t then tc t k else tc t k + th t k) ≤ tc (tk t) k + th (tk t) k ∧ tc (tk t + 1) k - th (tk t + 1) k ≤ if k = tl t then tc t k else tc t k - th t k
  --> L : ∀ t < nT, tk t ≠ 0 ∨ tq t = 2 ∨ (∀ s < lln (tl t), lst (lof (tl t) + s) < nC ∧ (s + 1 = lln (tl t) ∨ lst (lof (tl t) + s) < lst (lof (tl t) + (s + 1)))) ∧ crec 17 (tq t) (tl t) (cb (tq t) - ∑ j ∈ range nC, tsup t j + ∑ s ∈ range (lln (tl t)), tsup t (lst (lof (tl t) + s))) (tc t 0) (tc t 1) (tc t 2) (th t 0) (th t 1) (th t 2) = 0
  --> a : ∀ j < nC, ∀ k < 3, |gp (oU + j) k| ≤ 56;  left✝ : ∀ j < nC, 0 < gn (oU + j)
  --> b : ∀ q < 2, ∑ j ∈ range nC, |cf q j| * Real.exp (-ga (oU + j) * 40000) ≤ cb q;  right✝ : True
  by_cases h : ∀ k, |X k| ≤ 256
  swap
  --> h : ¬∀ (k : Fin 3), |X.ofLp k| ≤ 256
  · obtain ⟨k, hk⟩ := not_forall.1 h; /-> k : Fin 3;  hk : ¬|X.ofLp k| ≤ 256 -/ exact (le_abs_self _).trans ((far_ok _ _ _ a (not_le.1 hk)).trans (b q hq))
  --> h : ∀ (k : Fin 3), |X.ofLp k| ≤ 256
  obtain ⟨t, ht, z, rfl, I⟩ := leaf F q (by omega) X h (by omega)
  --> t : ℕ;  ht : t < nT;  z : tk t = 0;  I : inT t X;  hq : tq t < 2
  --> ⊢ ∑ j ∈ range nC, cf (tq t) j * gs (ga (oU + j)) (vc (gp (oU + j))) X ≤ cb (tq t)
  obtain ⟨l, r⟩ := ((L t ht).resolve_left (by omega)).resolve_left (by omega)
  --> l : ∀ s < lln (tl t), lst (lof (tl t) + s) < nC ∧ (s + 1 = lln (tl t) ∨ lst (lof (tl t) + s) < lst (lof (tl t) + (s + 1)))
  --> r : crec 17 (tq t) (tl t) (cb (tq t) - ∑ j ∈ range nC, tsup t j + ∑ s ∈ range (lln (tl t)), tsup t (lst (lof (tl t) + s))) (tc t 0) (tc t 1) (tc t 2) (th t 0) (th t 1) (th t 2) = 0
  have c := crec_ok _ _ _ X _ _ _ _ _ _ _ r (I 0) (I 1) (I 2)
  --> c : ∑ s ∈ range (lln (tl t)), cf (tq t) (lst (lof (tl t) + s)) * gs (ga (oU + lst (lof (tl t) + s))) (vc (gp (oU + lst (lof (tl t) + s)))) X ≤ cb (tq t) - ∑ j ∈ range nC, tsup t j + ∑ s ∈ range (lln (tl t)), tsup t (lst (lof (tl t) + s))
  have mono : ∀ j < lln (tl t), ∀ i < j, lst (lof (tl t) + i) < lst (lof (tl t) + j) := by
    intro j; induction j with
    --> ⊢ 0 < lln (tl t) → ∀ i < 0, lst (lof (tl t) + i) < lst (lof (tl t) + 0)
    | zero => omega
    | succ j ih =>
      --> j : ℕ;  ih : j < lln (tl t) → ∀ i < j, lst (lof (tl t) + i) < lst (lof (tl t) + j)
      --> ⊢ j + 1 < lln (tl t) → ∀ i < j + 1, lst (lof (tl t) + i) < lst (lof (tl t) + (j + 1))
      intro a i b; have := l j (by omega)
      --> a : j + 1 < lln (tl t);  i : ℕ;  b : i < j + 1
      --> this : lst (lof (tl t) + j) < nC ∧ (j + 1 = lln (tl t) ∨ lst (lof (tl t) + j) < lst (lof (tl t) + (j + 1)))
      rcases Nat.lt_succ_iff_lt_or_eq.1 b with b | rfl
      --> b : i < j
      · have := ih (by omega) i b; /-> this : lst (lof (tl t) + i) < lst (lof (tl t) + j) -/ omega
      --> ih : i < lln (tl t) → ∀ i_1 < i, lst (lof (tl t) + i_1) < lst (lof (tl t) + i)
      --> a : i + 1 < lln (tl t);  b : i < i + 1
      --> this : lst (lof (tl t) + i) < nC ∧ (i + 1 = lln (tl t) ∨ lst (lof (tl t) + i) < lst (lof (tl t) + (i + 1)))
      --> ⊢ lst (lof (tl t) + i) < lst (lof (tl t) + (i + 1))
      · omega
  have := sum_le_sum_of_subset_of_nonneg (s := (range (lln (tl t))).image fun s => lst (lof (tl t) + s)) (t := range nC) (f := fun j => tsup t j - cf (tq t) j * gs (ga (oU+j)) (vc (gp (oU+j))) X)
    (image_subset_iff.2 fun s hs => mem_range.2 (l s (mem_range.1 hs)).1) fun j _ _ => sub_nonneg.2 ((gsup_ok (I 0) (I 1) (I 2) _ (ga_pos _) _).trans (by unfold tsup; split_ifs with h; simp [gsup, h]; /-> j : ℕ;  x✝¹ : j ∈ range nC;  x✝ : j ∉ image (fun s => lst (lof (tl t) + s)) (range (lln (tl t)));  h : ¬cf (tq t) j ≤ 0  ⊢ gsup (cf (tq t) j) (ga (oU + j)) (tc t ↑0 - gp (oU + j) 0) (tc t ↑1 - gp (oU + j) 1) (tc t ↑2 - gp (oU + j) 2) (th t ↑0) (th t ↑1) (th t ↑2) ≤ gsup (cf (tq t) j) (ga (oU + j)) (tc t 0 - gp (oU + j) 0) (tc t 1 - gp (oU + j) 1) (tc t 2 - gp (oU + j) 2) (th t 0) (th t 1) (th t 2) -/ rfl))
  --> this : ∑ i ∈ image (fun s => lst (lof (tl t) + s)) (range (lln (tl t))), (tsup t i - cf (tq t) i * gs (ga (oU + i)) (vc (gp (oU + i))) X) ≤ ∑ i ∈ range nC, (tsup t i - cf (tq t) i * gs (ga (oU + i)) (vc (gp (oU + i))) X)
  rw [sum_image, sum_sub_distrib, sum_sub_distrib] at this; /-> this : ∑ x ∈ range (lln (tl t)), tsup t (lst (lof (tl t) + x)) - ∑ x ∈ range (lln (tl t)), cf (tq t) (lst (lof (tl t) + x)) * gs (ga (oU + lst (lof (tl t) + x))) (vc (gp (oU + lst (lof (tl t) + x)))) X ≤ ∑ x ∈ range nC, tsup t x - ∑ x ∈ range nC, cf (tq t) x * gs (ga (oU + x)) (vc (gp (oU + x))) X -/ linarith
  --> ⊢ Set.InjOn (fun s => lst (lof (tl t) + s)) ↑(range (lln (tl t)))
  intro i hi j hj e; have := mono i (mem_range.1 hi) j; have := mono j (mem_range.1 hj) i; dsimp only at e; /-> i : ℕ;  hi : i ∈ ↑(range (lln (tl t)));  j : ℕ;  hj : j ∈ ↑(range (lln (tl t)));  e : lst (lof (tl t) + i) = lst (lof (tl t) + j);  this✝ : j < i → lst (lof (tl t) + j) < lst (lof (tl t) + i);  this : i < j → lst (lof (tl t) + i) < lst (lof (tl t) + j)  ⊢ i = j -/ omega
def GS (o n : ℕ) : Fn := lc n (fun j => Gf (o+j)) fun _ => 1
@[fun_prop] theorem tGS (o n) : Trial (GS o n) := trial_lc (fun _ => tG _) _ _
theorem poin {u : Fn} (hu : Trial u) (i) (h : 0 < gn i) : wp (Gf i) u u ≤ (∫ x, Gf i x / ga i * gradSq u x) / 2 + ip (Gf i) u ^ 2 / (gn i * vol (ga i)) := by
  have a := ga_pos i
  --> a : 0 < ga i
  have := gaussian_poincare a (vc (gp i)) 1 hu
  --> this : (2 * ga i * ↑1 * ∫ (x : Space), Real.exp (-ga i * ‖x - vc (gp i)‖ ^ 2) * u x ^ 2) - ∑ m ∈ shellsBelow 1, 2 * ga i * (↑1 - ↑(m 0) - ↑(m 1) - ↑(m 2)) * (∫ (x : Space), oscillatorState (fun x => ga i) (vc (gp i)) m x * Real.exp (-(ga i / 2) * ‖x - vc (gp i)‖ ^ 2) * u x) ^ 2 ≤ ∫ (x : Space), Real.exp (-ga i * ‖x - vc (gp i)‖ ^ 2) * gradSq u x
  have o (x) : oscillatorState (fun _ => ga i) (vc (gp i)) ![0,0,0] x * Real.exp (-(ga i / 2) * ‖x - vc (gp i)‖^2) * u x = √(√(ga i / Real.pi))^3 * (gs (ga i) (vc (gp i)) x * u x) := by
    have m (w c x) : oscillatorMode w c 0 x = √(√(w / Real.pi)) * Real.exp (-(w/2) * (x-c)^2) := by simp [oscillatorMode]
    rw [gs, show -ga i = -(ga i/2) + -(ga i/2) by ring, show (![0,0,0] : Fin 3 → ℕ) = 0 by decide]
    --> ⊢ oscillatorState (fun x => ga i) (vc (gp i)) 0 x * … * u x = √√(ga i / Real.pi) ^ 3 * (Real.exp ((-(ga i / 2) + -(ga i / 2)) * ‖x - vc (gp i)‖ ^ 2) * u x)
    simp only [oscillatorState, Fin.prod_univ_three, Pi.zero_apply, m, nsq, add_mul, mul_add, Real.exp_add]; ring
  --> o : ∀ (x : Space), oscillatorState (fun x => ga i) (vc (gp i)) ![0, 0, 0] x * Real.exp (-(ga i / 2) * ‖x - vc (gp i)‖ ^ 2) * u x = √√(ga i / Real.pi) ^ 3 * (gs (ga i) (vc (gp i)) x * u x)
  simp only [sum_shellsBelow, sum_range_one, Nat.sub_zero, o, integral_const_mul] at this
  --> this : … - 2 * ga i * (↑1 - ↑(![0, 0, 0] 0) - ↑(![0, 0, 0] 1) - ↑(![0, 0, 0] 2)) * (√√(ga i / Real.pi) ^ 3 * ∫ (a : Space), gs (ga i) (vc (gp i)) a * u a) ^ 2 ≤ …
  rw [mul_pow, pow_right_comm, Real.sq_sqrt (Real.sqrt_nonneg _), ← inv_div, Real.sqrt_inv, inv_pow, ← vol] at this
  --> this : … - … * ((vol (ga i))⁻¹ * (∫ (a : Space), gs (ga i) (vc (gp i)) a * u a) ^ 2) ≤ …
  have e (x) : gn i * gs (ga i) (vc (gp i)) x / ga i = gn i / ga i * gs (ga i) (vc (gp i)) x := by ring
  simp only [wp, ip, Gf, e, mul_assoc, integral_const_mul, ← sq]; simp only [gs] at this ⊢
  --> this : … - … * ((vol (ga i))⁻¹ * (∫ (a : Space), Real.exp (-ga i * ‖a - vc (gp i)‖ ^ 2) * u a) ^ 2) ≤ …
  --> ⊢ gn i * ∫ (a : Space), Real.exp (-ga i * ‖a - vc (gp i)‖ ^ 2) * u a ^ 2 ≤ (gn i / ga i * ∫ (a : Space), Real.exp (-ga i * ‖a - vc (gp i)‖ ^ 2) * gradSq u a) / 2 + (gn i * ∫ (a : Space), Real.exp (-ga i * ‖a - vc (gp i)‖ ^ 2) * u a) ^ 2 / (gn i * vol (ga i))
  have := mul_nonneg (sub_nonneg.2 this) (show 0 ≤ gn i / (2 * ga i) by positivity)
  --> this : 0 ≤ ((∫ (x : Space), …) - ((2 * ga i * ↑1 * ∫ (x : Space), Real.exp (-ga i * ‖x - vc (gp i)‖ ^ 2) * u x ^ 2) - 2 * ga i * (↑1 - ↑(![0, 0, 0] 0) - ↑(![0, 0, 0] 1) - ↑(![0, 0, 0] 2)) * ((vol (ga i))⁻¹ * (∫ (a : Space), Real.exp (-ga i * ‖a - vc (gp i)‖ ^ 2) * u a) ^ 2))) * (gn i / (2 * ga i))
  rw [← sub_nonneg]; refine this.trans_eq ?_; simp
  generalize (∫ x, Real.exp (-(ga i * ‖x - vc (gp i)‖^2)) * u x) = A; field_simp; /-> A : ℝ  ⊢ (∫ (x : Space), Real.exp (-(ga i * ‖x - vc (gp i)‖ ^ 2)) * gradSq u x) - ga i * 2 * ((∫ (x : Space), Real.exp (-(ga i * ‖x - vc (gp i)‖ ^ 2)) * u x ^ 2) - A ^ 2 / vol (ga i)) = (∫ (x : Space), Real.exp (-(ga i * ‖x - vc (gp i)‖ ^ 2)) * gradSq u x) + ga i * 2 * A ^ 2 / vol (ga i) - ga i * 2 * ∫ (x : Space), Real.exp (-(ga i * ‖x - vc (gp i)‖ ^ 2)) * u x ^ 2 -/ ring
theorem imono {f g : Fn} (h : ∀ x, f x ≤ g x) (a : Integrable f) (b : Integrable g) : ∫ x, f x ≤ ∫ x, g x := integral_mono a b h
theorem mr {a b c : ℝ} (h : a ≤ b) (k : 0 ≤ c) : a * c ≤ b * c := by gcongr
theorem crude (F : Cr.Facts) {u : Fn} (hu : Trial u) : wp (GS oU nU1) u u + 2 * wp (GS (oU+nU1) nU2) u u ≤ cb 0 * ip u u + cb 1 * kin u u + ∑ j ∈ range nP, ip (Gf (oU+nU1+nU2+j)) u ^ 2 / (gn (oU+nU1+nU2+j) * vol (ga (oU+nU1+nU2+j))) := by
  have n1 (j) : ¬ nU1 + (nU2 + j) < nU1 := by omega
  have a (x) : GS oU nU1 x + 2 * GS (oU+nU1) nU2 x + -GS (oU+nU1+nU2) nP x ≤ cb 0 := by
    refine le_trans (le_of_eq ?_) (crude_pt F 0 (by omega) x)
    --> ⊢ … = ∑ j ∈ range nC, cf 0 j * gs (ga (oU + j)) (vc (gp (oU + j))) x
    simp only [nC, sum_range_add, GS, lc, mul_sum, ← sum_neg_distrib]
    --> ⊢ ∑ x_1 ∈ range nU1, 1 * Gf (oU + x_1) x + ∑ i ∈ range nU2, 2 * (1 * Gf (oU + nU1 + i) x) + ∑ x_1 ∈ range nP, -(1 * Gf (oU + nU1 + nU2 + x_1) x) = ∑ j ∈ range nU1, … + ∑ x_1 ∈ range nU2, cf 0 (nU1 + x_1) * gs (ga (oU + (nU1 + x_1))) (vc (gp (oU + (nU1 + x_1)))) x + ∑ x_1 ∈ range nP, cf 0 (nU1 + nU2 + x_1) * gs (ga (oU + (nU1 + nU2 + x_1))) (vc (gp (oU + (nU1 + nU2 + x_1)))) x
    refine congrArg₂ _ (congrArg₂ _ ?_ ?_) ?_ <;> exact sc fun j hj => by simp [cf, hj, Gf, add_assoc, mul_assoc]
  have b (x) : ∑ j ∈ range nP, Gf (oU+nU1+nU2+j) x / ga (oU+nU1+nU2+j) ≤ cb 1 := by
    refine le_trans (le_of_eq ?_) (crude_pt F 1 (by omega) x)
    --> ⊢ … = ∑ j ∈ range nC, cf 1 j * gs (ga (oU + j)) (vc (gp (oU + j))) x
    rw [nC, sum_range_add, sum_eq_zero (s := range (nU1+nU2)) fun j hj => by simp [cf, mem_range.1 hj], zero_add]
    --> ⊢ … = ∑ x_1 ∈ range nP, cf 1 (nU1 + nU2 + x_1) * gs (ga (oU + (nU1 + nU2 + x_1))) (vc (gp (oU + (nU1 + nU2 + x_1)))) x
    exact sc fun j hj => by simp [cf, Gf, add_assoc]; /-> j : ℕ;  hj : j < nP  ⊢ gn (oU + (nU1 + (nU2 + j))) * gs (ga (oU + (nU1 + (nU2 + j)))) (vc (gp (oU + (nU1 + (nU2 + j))))) x / ga (oU + (nU1 + (nU2 + j))) = gn (oU + (nU1 + (nU2 + j))) / ga (oU + (nU1 + (nU2 + j))) * gs (ga (oU + (nU1 + (nU2 + j)))) (vc (gp (oU + (nU1 + (nU2 + j))))) x -/ ring
  have A := imono (fun x => mr (a x) (mul_self_nonneg (u x))) (by fun_prop) (by fun_prop)
  --> A : ∫ (x : Space), (GS oU nU1 x + 2 * GS (oU + nU1) nU2 x + -GS (oU + nU1 + nU2) nP x) * (u x * u x) ≤ ∫ (x : Space), cb 0 * (u x * u x)
  have B := imono (fun x => mr (b x) (gradSq_nn u x)) (by fun_prop) (by fun_prop)
  --> B : ∫ (x : Space), (∑ j ∈ range nP, Gf (oU + nU1 + nU2 + j) x / ga (oU + nU1 + nU2 + j)) * gradSq u x ≤ ∫ (x : Space), cb 1 * gradSq u x
  simp (disch := fun_prop) only [add_mul, neg_mul, mul_assoc, integral_add, integral_neg, integral_const_mul] at A
  --> A : ((∫ (a : Space), GS oU nU1 a * (u a * u a)) + 2 * ∫ (a : Space), GS (oU + nU1) nU2 a * (u a * u a)) + -∫ (a : Space), GS (oU + nU1 + nU2) nP a * (u a * u a) ≤ cb 0 * ∫ (a : Space), u a * u a
  simp only [sum_mul, integral_const_mul] at B; rw [integral_finsetSum _ (by intros; fun_prop)] at B
  --> B : ∑ i ∈ range nP, ∫ (a : Space), Gf (oU + nU1 + nU2 + i) a / ga (oU + nU1 + nU2 + i) * gradSq u a ≤ cb 1 * ∫ (a : Space), gradSq u a
  have C := sle fun j (hj : j < nP) => poin hu (oU+nU1+nU2+j) (by simpa only [add_assoc] using F.2.2.2.1.2.1 (nU1+nU2+j) (by unfold nC; /-> j : ℕ;  hj : j < nP  ⊢ nU1 + nU2 + j < nU1 + nU2 + nP -/ omega))
  --> C : ∑ i ∈ range nP, wp (Gf (oU + nU1 + nU2 + i)) u u ≤ ∑ i ∈ range nP, ((∫ (x : Space), Gf (oU + nU1 + nU2 + i) x / ga (oU + nU1 + nU2 + i) * gradSq u x) / 2 + ip (Gf (oU + nU1 + nU2 + i)) u ^ 2 / (gn (oU + nU1 + nU2 + i) * vol (ga (oU + nU1 + nU2 + i))))
  have D : wp (GS (oU+nU1+nU2) nP) u u = _ := wp_sum nP (fun _ => 1) (fun j => (tG (oU+nU1+nU2+j)).weight) hu hu
  --> D : wp (GS (oU + nU1 + nU2) nP) u u = ∑ i ∈ range nP, 1 * wp (Gf (oU + nU1 + nU2 + i)) u u
  rw [sum_add_distrib, ← sum_div] at C; rw [kin_self hu]; simp only [wp, ip, one_mul] at *; linarith
end
end

-- Module An
section
noncomputable section
open QM Numerics Finset Filter
theorem green0 {v : Fn} (hv : Test v) : ∫ x, ‖x‖⁻¹ * lap v x = -(4 * Real.pi) * v 0 := …  -- left out, as it's proved elsewhere
theorem greenx {v : Fn} (hv : Test v) (x) : ∫ y, lap v y / ‖x - y‖ = -(4 * Real.pi) * v x := by
  have := green0 (v := fun y => v (y + x)) ⟨hv.smooth.comp (by fun_prop), hv.compact.comp_homeomorph (Homeomorph.addRight x)⟩
  have p (e : Space) (f : Fn) : pd e (fun y => f (y + x)) = fun y => pd e f (y + x) := by ext; simp [pd, fderiv_comp_add_right]
  rw [zero_add] at this; rw [← this, ← integral_add_right_eq_self _ x]; simp [lap, p, div_eq_inv_mul]
theorem poisson {ρ v : Fn} (hρ : Trial ρ) (hv : Trial v) : 2 * ip ρ v ≤ kin v v + cou ρ ρ / (2 * Real.pi) := by
  obtain ⟨F, hF⟩ := hv.exists_approximates
  --> F : ℕ → Space → ℝ;  hF : Approximates F v
  refine le_of_tendsto_of_tendsto' ((hF.value.integral_mul hρ.weight).const_mul 2) ((hF.tendsto_form₁ hF (.const 0)).add_const _) fun n => ?_
  --> n : ℕ  ⊢ 2 * ∫ (x : Space), ρ x * F n x ≤ form₁ (fun x => 0) (F n) (F n) + cou ρ ρ / (2 * Real.pi)
  have hv := hF.test n; generalize F n = v at hv
  --> hv✝ : Trial v✝;  hF : Approximates F v✝;  hv : Test v
  --> ⊢ 2 * ∫ (x : Space), ρ x * v x ≤ form₁ (fun x => 0) v v + cou ρ ρ / (2 * Real.pi)
  have tl : Test (lap v) := by unfold lap; /-> ⊢ Test fun x => ∑ k, pd (unit k) (pd (unit k) v) x -/ fun_prop
  have c (f) : cou f (lap v) = -(4 * Real.pi) * ip f v := by
    simp only [cou, mul_div_assoc, integral_const_mul, greenx hv, mul_left_comm (f _), ip]
  have k : ip (lap v) v = -2 * kin v v := by
    rw [kin_self hv.trial]; simp only [ip, lap, gradSq, sum_mul, sq]
    --> ⊢ ∫ (x : Space), ∑ i, pd (unit i) (pd (unit i) v) x * v x = -2 * ((∫ (x : Space), ∑ x_1, pd (unit x_1) v x * pd (unit x_1) v x) / 2)
    rw [integral_finsetSum _ (by intros; fun_prop), integral_finsetSum _ (by intros; /-> i✝ : Fin 3;  a✝ : i✝ ∈ univ  ⊢ Integrable (fun x => pd (unit i✝) v x * pd (unit i✝) v x) volume -/ fun_prop)]
    --> ⊢ ∑ i, ∫ (a : Space), pd (unit i) (pd (unit i) v) a * v a = -2 * ((∑ i, ∫ (a : Space), pd (unit i) v a * pd (unit i) v a) / 2)
    simp only [fun k => by_parts (f := pd (unit k) v) (Test.trial (by fun_prop)).tempered hv.trial (unit k), sum_neg_distrib]; /-> ⊢ … = -2 * ((-∑ x, ∫ (x_1 : Space), pd (unit x) (pd (unit x) v) x_1 * v x_1) / 2) -/ ring
  have := cou_nn (hρ.add (tl.trial.const_mul (1/2)))
  --> this : 0 ≤ cou (fun x => ρ x + 1 / 2 * lap v x) fun x => ρ x + 1 / 2 * lap v x
  rw [bcou.sqc hρ tl.trial, c, c, k] at this
  --> this : 0 ≤ cou ρ ρ + 2 * (1 / 2) * (-(4 * Real.pi) * ip ρ v) + (1 / 2) ^ 2 * (-(4 * Real.pi) * (-2 * kin v v))
  change 2 * ip ρ v ≤ kin v v + _
  --> ⊢ 2 * ip ρ v ≤ kin v v + cou ρ ρ / (2 * Real.pi)
  rw [← sub_le_iff_le_add', le_div_iff₀ (by positivity)]; /-> ⊢ (2 * ip ρ v - kin v v) * (2 * Real.pi) ≤ cou ρ ρ -/ linarith
theorem ext_trial {V w u : Fn} (hV : Weight V) (hw : Weight w) (h : ∀ u, Test u → ∫ x, V x * u x ^ 2 ≤ ∫ x, w x * gradSq u x) (hu : Trial u) : ∫ x, V x * u x ^ 2 ≤ ∫ x, w x * gradSq u x := by
  obtain ⟨F, hF⟩ := hu.exists_approximates
  --> F : ℕ → Space → ℝ;  hF : Approximates F u
  exact le_of_tendsto_of_tendsto' (hF.value.sq.integral_mul hV) (hF.gradSq.integral_mul hw) fun n => h _ (hF.test n)
theorem exch {B} (b : Bil B) {f : Fn} (hf : Weight f) (H : ∀ y u, Trial u → wp (fun x => 1/‖x - y‖) u u / 2 ≤ B u u + f y * ip u u)
    {n} {w : Fin n → ℝ} {φ : Fin n → Fn} (hw : ∀ i, 0 ≤ w i) (h : ∀ i, Trial (φ i)) (o : ∀ i j, ip (φ i) (φ j) = if i = j then 1 else 0) :
    (∑ i, ∑ j, √(w i * w j) * cou (fun x => φ i x * φ j x) (fun x => φ i x * φ j x)) ≤ ∑ i, 2 * w i * (B (φ i) (φ i) + wp f (φ i) (φ i)) := by
  have key (L R : Fin n → Fin n → Fn) (a : ∀ i j, Integrable (L i j)) (b : ∀ i j, Integrable (R i j)) (c : ∀ y, ∑ i, ∑ j, L i j y ≤ ∑ i, ∑ j, R i j y) : ∑ i, ∑ j, ∫ y, L i j y ≤ ∑ i, ∑ j, ∫ y, R i j y := by
    simp only [← Fintype.sum_prod_type'] at c ⊢
    --> c : ∀ (y : Space), ∑ x, L x.1 x.2 y ≤ ∑ x, R x.1 x.2 y
    --> ⊢ ∑ x, ∫ (y : Space), L x.1 x.2 y ≤ ∑ x, ∫ (y : Space), R x.1 x.2 y
    rw [← integral_finsetSum _ fun _ _ => a _ _, ← integral_finsetSum _ fun _ _ => b _ _]
    --> ⊢ ∫ (a : Space), ∑ i, L i.1 i.2 a ∂volume ≤ ∫ (a : Space), ∑ i, R i.1 i.2 a ∂volume
    exact integral_mono (integrable_finsetSum _ fun _ _ => a _ _) (integrable_finsetSum _ fun _ _ => b _ _) c
  have := key (fun i j y => √(w i * w j) * ∫ x, φ i y * φ j y * (φ i x * φ j x) / ‖y - x‖)
    (fun i j y => 2 * √(w i * w j) * (B (φ i) (φ j) * (φ i y * φ j y) + ip (φ i) (φ j) * (f y * (φ i y * φ j y)))) (fun i j => ?_) (fun i j => by have := h i; have := h j; fun_prop) fun y => ?_
  --> this : ∑ i, ∑ j, ∫ (y : Space), √(w i * w j) * ∫ (x : Space), φ i y * φ j y * (φ i x * φ j x) / ‖y - x‖ ≤ ∑ i, ∑ j, ∫ (y : Space), 2 * √(w i * w j) * (B (φ i) (φ j) * (φ i y * φ j y) + ip (φ i) (φ j) * (f y * (φ i y * φ j y)))
  · simp only [integral_const_mul] at this
    --> this : ∑ x, ∑ x_1, √(w x * w x_1) * ∫ (a : Space) (x_2 : Space), φ x a * φ x_1 a * (φ x x_2 * φ x_1 x_2) / ‖a - x_2‖ ≤ ∑ x, ∑ x_1, 2 * √(w x * w x_1) * ∫ (a : Space), B (φ x) (φ x_1) * (φ x a * φ x_1 a) + ip (φ x) (φ x_1) * (f a * (φ x a * φ x_1 a))
    refine this.trans (sum_le_sum fun i _ => ?_)
    --> i : Fin n;  x✝ : i ∈ univ
    --> ⊢ ∑ x, 2 * √(w i * w x) * ∫ (a : Space), B (φ i) (φ x) * (φ i a * φ x a) + ip (φ i) (φ x) * (f a * (φ i a * φ x a)) ≤ …
    have e (j) : ∫ y, (B (φ i) (φ j) * (φ i y * φ j y) + ip (φ i) (φ j) * (f y * (φ i y * φ j y))) = ip (φ i) (φ j) * (B (φ i) (φ j) + wp f (φ i) (φ j)) := by
      have := h i; have := h j
      --> this✝ : Trial (φ i);  this : Trial (φ j)
      rw [integral_add (by fun_prop) (by fun_prop), integral_const_mul, integral_const_mul]; unfold ip wp; /-> ⊢ (B (φ i) (φ j) * ∫ (a : Space), φ i a * φ j a) + (∫ (x : Space), φ i x * φ j x) * ∫ (a : Space), f a * (φ i a * φ j a) = (∫ (x : Space), φ i x * φ j x) * (B (φ i) (φ j) + ∫ (x : Space), f x * (φ i x * φ j x)) -/ ring
    simp only [e]; /-> ⊢ ∑ x, 2 * √(w i * w x) * (ip (φ i) (φ x) * (B (φ i) (φ x) + wp f (φ i) (φ x))) ≤ … -/ simp [o, Real.sqrt_mul_self (hw i)]
  --> i j : Fin n
  --> ⊢ Integrable (fun y => √(w i * w j) * ∫ (x : Space), φ i y * φ j y * (φ i x * φ j x) / ‖y - x‖) volume
  · have k (g : Fn) (hg : Trial g) : Integrable fun p : Space × Space => g p.1 * g p.2 / ‖p.1 - p.2‖ := by fun_prop
    exact (k (fun x => φ i x * φ j x) (by have := h i; have := h j; fun_prop)).integral_prod_left.const_mul _
  --> y : Space
  --> ⊢ ∑ i, ∑ j, √(w i * w j) * ∫ (x : Space), φ i y * φ j y * (φ i x * φ j x) / ‖y - x‖ ≤ ∑ i, ∑ j, 2 * √(w i * w j) * (B (φ i) (φ j) * (φ i y * φ j y) + ip (φ i) (φ j) * (f y * (φ i y * φ j y)))
  · have := H y (fun x => ∑ i, (√(w i) * φ i y) * φ i x) (Trial.sum _ fun i _ => (h i).const_mul _)
    --> this : (wp (fun x => 1 / ‖x - y‖) (fun x => ∑ i, √(w i) * φ i y * φ i x) fun x => ∑ i, √(w i) * φ i y * φ i x) / 2 ≤ (B (fun x => ∑ i, √(w i) * φ i y * φ i x) fun x => ∑ i, √(w i) * φ i y * φ i x) + f y * ip (fun x => ∑ i, √(w i) * φ i y * φ i x) fun x => ∑ i, √(w i) * φ i y * φ i x
    rw [b.sum2 _ _ _ _ h h, bip.sum2 _ _ _ _ h h, (bwp (by fun_prop)).sum2 _ _ _ _ h h, div_le_iff₀' two_pos] at this
    --> this : ∑ i, ∑ j, √(w i) * φ i y * wp (fun x => 1 / ‖x - y‖) (φ i) (φ j) * (√(w j) * φ j y) ≤ 2 * (∑ i, ∑ j, √(w i) * φ i y * B (φ i) (φ j) * (√(w j) * φ j y) + f y * ∑ i, ∑ j, √(w i) * φ i y * ip (φ i) (φ j) * (√(w j) * φ j y))
    simp only [mul_sum, ← sum_add_distrib] at this
    --> this : … ≤ ∑ x, ∑ i, 2 * (√(w x) * φ x y * B (φ x) (φ i) * (√(w i) * φ i y) + f y * (√(w x) * φ x y * ip (φ x) (φ i) * (√(w i) * φ i y)))
    refine le_trans (le_of_eq ?_) (this.trans (le_of_eq ?_)) <;> refine sum_congr rfl fun i _ => sum_congr rfl fun j _ => ?_ <;> rw [Real.sqrt_mul (hw i)]
    --> i : Fin n;  x✝¹ : i ∈ univ;  j : Fin n;  x✝ : j ∈ univ
    --> ⊢ √(w i) * √(w j) * … = √(w i) * φ i y * wp (fun x => 1 / ‖x - y‖) (φ i) (φ j) * (√(w j) * φ j y)
    · simp only [wp, ← integral_const_mul, ← integral_mul_const, norm_sub_rev y]; congr 1; ext; /-> ⊢ √(w i) * √(w j) * (φ i y * φ j y * (φ i x✝ * φ j x✝) / ‖x✝ - y‖) = √(w i) * φ i y * (1 / ‖x✝ - y‖ * (φ i x✝ * φ j x✝)) * (√(w j) * φ j y) -/ ring
    --> i : Fin n;  x✝¹ : i ∈ univ;  j : Fin n;  x✝ : j ∈ univ
    --> ⊢ 2 * (√(w i) * φ i y * B (φ i) (φ j) * (√(w j) * φ j y) + f y * (√(w i) * φ i y * ip (φ i) (φ j) * (√(w j) * φ j y))) = 2 * (√(w i) * √(w j)) * …
    · ring
theorem Bil.plus {A B} (a : Bil A) (b : Bil B) (c d : ℝ) : Bil fun f g => c * A f g + d * B f g :=
  ⟨fun f g => by rw [a.symm f g, b.symm f g], fun f g h => by rw [a.add f g h, b.add f g h]; ring, fun c f h => by rw [a.smul, b.smul]; /-> ⊢ c✝ * (c * A f h) + d * (c * B f h) = c * (c✝ * A f h + d * B f h) -/ ring⟩
theorem brank (m : ℕ) (P : ℕ → Fn → ℝ) (a : ∀ k {f g}, Trial f → Trial g → P k (fun x => f x + g x) = P k f + P k g) (s : ∀ k c f, P k (fun x => c * f x) = c * P k f) : Bil fun f g => ∑ k ∈ range m, P k f * P k g :=
  ⟨fun _ _ => by simp only [mul_comm], fun f g _ => by simp only [a _ f g, add_mul, sum_add_distrib], fun c f h => by simp only [s, mul_sum, mul_assoc]⟩
theorem lc_add (n χ) (a b : ℕ → ℝ) (t : ℝ) (x) : lc n χ (fun i => a i + t * b i) x = lc n χ a x + t * lc n χ b x := by
  simp only [lc, add_mul, sum_add_distrib, mul_sum, mul_assoc]
theorem Bil.proj {B} (b : Bil B) (p : ∀ f, Trial f → 0 ≤ B f f) {χ : ℕ → Fn} (h : ∀ i, Trial (χ i)) (n : ℕ) : ∀ u, Trial u → ∃ c η, Trial η ∧ (u = fun x => lc n χ c x + η x) ∧ ∀ i < n, B η (χ i) = 0 := by
  induction n with
  --> ⊢ ∀ (u : Space → ℝ), Trial u → ∃ c η, Trial η ∧ (u = fun x => lc 0 χ c x + η x) ∧ ∀ i < 0, B η (χ i) = 0
  | zero => exact fun u hu => ⟨0, u, hu, by simp [lc], by simp⟩
  | succ n ih =>
    --> ih : ∀ (u : Space → ℝ), Trial u → ∃ c η, Trial η ∧ (u = fun x => lc n χ c x + η x) ∧ ∀ i < n, B η (χ i) = 0
    --> ⊢ ∀ (u : Space → ℝ), Trial u → ∃ c η, Trial η ∧ (u = fun x => lc (n + 1) χ c x + η x) ∧ ∀ i < n + 1, B η (χ i) = 0
    intro u hu
    --> u : Space → ℝ;  hu : Trial u
    obtain ⟨c, η, t1, e1, o1⟩ := ih u hu
    --> c : ℕ → ℝ;  η : Space → ℝ;  t1 : Trial η;  e1 : u = fun x => lc n χ c x + η x
    --> o1 : ∀ i < n, B η (χ i) = 0
    obtain ⟨d, ξ, t2, e2, o2⟩ := ih _ (h n)
    --> d : ℕ → ℝ;  ξ : Space → ℝ;  t2 : Trial ξ;  e2 : χ n = fun x => lc n χ d x + ξ x
    --> o2 : ∀ i < n, B ξ (χ i) = 0
    obtain ⟨t, ht⟩ : ∃ t, B η ξ + t * B ξ ξ = 0 := by
      by_cases z : B ξ ξ = 0
      --> z : B ξ ξ = 0
      · have := discrim_le_zero (a := 0) (b := 2 * B η ξ) (c := B η η) fun t => by
          --> t : ℝ  ⊢ 0 ≤ 0 * (t * t) + 2 * B η ξ * t + B η η
          have := p _ (t1.add (t2.const_mul t)); rw [b.sqc t1 t2, z] at this; /-> this : 0 ≤ B η η + 2 * t * B η ξ + t ^ 2 * 0 -/ linarith
        --> this : discrim 0 (2 * B η ξ) (B η η) ≤ 0
        exact ⟨0, by simpa [discrim] using this⟩
      --> z : ¬B ξ ξ = 0
      · exact ⟨-B η ξ / B ξ ξ, by field_simp; /-> ⊢ B η ξ * (1 + -1) = 0 -/ ring⟩
    have q (f) (hf : Trial f) (o : ∀ i < n, B f (χ i) = 0) : B f (χ n) = B f ξ := by
      rw [b.symm hf (h n), e2, b.add (trial_lc h _ _) t2 hf, b.symm hf t2]; unfold lc
      --> ⊢ B (fun x => ∑ i ∈ range n, d i * χ i x) f + B ξ f = B ξ f
      rw [b.sum _ _ h hf, sum_eq_zero fun i hi => by rw [b.symm (h i) hf, o i (mem_range.1 hi), mul_zero], zero_add]
    refine ⟨fun i => if i = n then -t else c i + t * d i, fun x => η x + t * ξ x, by fun_prop, ?_, fun i hi => ?_⟩
    --> ⊢ u = fun x => lc (n + 1) χ (fun i => if i = n then -t else c i + t * d i) x + (fun x => η x + t * ξ x) x
    · ext x; rw [lc, sum_range_succ, sc (g := fun i => (c i + t * d i) * χ i x) fun i hi => by simp [hi.ne], ← lc, lc_add, e1, e2]; simp; /-> x : Space  ⊢ lc n χ c x + η x = lc n χ c x + t * lc n χ d x + -(t * (lc n χ d x + ξ x)) + (η x + t * ξ x) -/ ring
    --> i : ℕ;  hi : i < n + 1  ⊢ B (fun x => η x + t * ξ x) (χ i) = 0
    · rw [b.add t1 (t2.const_mul _) (h i), b.smul]
      --> ⊢ B η (χ i) + t * B ξ (χ i) = 0
      rcases Nat.lt_succ_iff_lt_or_eq.1 hi with hi | rfl
      --> hi : i < n
      · simp [o1 i hi, o2 i hi]
      --> ih : ∀ (u : Space → ℝ), Trial u → ∃ c η, Trial η ∧ (u = fun x => lc i χ c x + η x) ∧ ∀ i_1 < i, B η (χ i_1) = 0
      --> e1 : u = fun x => lc i χ c x + η x;  o1 : ∀ i_1 < i, B η (χ i_1) = 0
      --> e2 : χ i = fun x => lc i χ d x + ξ x;  o2 : ∀ i_1 < i, B ξ (χ i_1) = 0
      --> q : ∀ (f : Space → ℝ), Trial f → (∀ i_1 < i, B f (χ i_1) = 0) → B f (χ i) = B f ξ;  hi : i < i + 1
      · rwa [q _ t1 o1, q _ t2 o2]
end
end

-- Module Ra
def Ra.Facts : Prop :=
  (∀ «j» : ℕ, «j» < (Numerics.«nA») → (((Numerics.«aC» «j») < (Numerics.«nCl»)) ∧ (((0 : ℝ) ≤ (Numerics.«cAl» (Numerics.«aC» «j»))) ∧ ((∀ «k» : ℕ, «k» < (8 : ℕ) → ((0 : ℝ) < (Numerics.«aW» «j» «k»))) ∧ ((∀ «s» : ℕ, «s» < (2 : ℕ) → (∀ «k» : ℕ, «k» < (5 : ℕ) → ((0 : ℝ) ≤ (Numerics.«aB» «j» «s» «k»)))) ∧ (((0 : ℝ) < (Numerics.«rchk» «j» (0 : ℕ) (1048576 : ℝ) (1048576 : ℝ))) ∧ ((Numerics.«rrec» (48 : ℕ) «j» (0 : ℝ) (1048576 : ℝ)) = (0 : ℕ)))))))) ∧
  True
section
noncomputable section
open QM Numerics Finset
def rp (j s : ℕ) (r : ℝ) : ℝ := ∑ k ∈ range 5, aP j s k * Real.exp (-aB j s k * r)
def rd (j s : ℕ) (r : ℝ) : ℝ := ∑ k ∈ range 5, -(aP j s k * aB j s k) * Real.exp (-aB j s k * r)
def rV (j s : ℕ) (a r : ℝ) : ℝ := Real.exp (-a * r^2) * (rd j s r - rp j s r ^ 2 - 2 * a * r * rp j s r) + 1 / r * (2 * Real.exp (-a * r^2) * rp j s r)
def rW (j : ℕ) (r : ℝ) : ℝ := ∑ k ∈ range 7, aW j k * Real.exp (-ka (aK j) k * r^2)
def rgood (j : ℕ) (r : ℝ) : Prop := ∀ p e : ℝ, (aD j + 1/r/2) * (p+e)^2 ≤ (cEr (aC j) + cAl (aC j)/2 * rV j 1 0 r) * e^2 + (aW j 8 + rW j r + aW j 7 * rV j 0 (ka (aK j) 7) r) * p^2
theorem mlo_le {x y l t h : ℝ} (a : x ≤ y) (b : 0 ≤ t ∧ l ≤ t ∧ t ≤ h) : mlo x l h ≤ y * t := by
  obtain ⟨b, c, d⟩ := b
  --> b : 0 ≤ t;  c : l ≤ t;  d : t ≤ h
  rcases le_total 0 x with z | z
  --> z : 0 ≤ x
  · exact (min_le_left _ _).trans (by nlinarith)
  --> z : x ≤ 0
  · exact (min_le_right _ _).trans (by nlinarith)
theorem sq_min {l h x : ℝ} (a : l ≤ x) (b : h ≤ -x) : x^2 ≤ min l h ^ 2 := by
  nlinarith [min_le_left l h, min_le_right l h]
theorem rchk_ok (F : Ra.Facts) {j} (hj : j < nA) {z : ℕ} {r R x : ℝ} (r0 : 0 ≤ r) (x0 : 0 < x) (rx : r ≤ x) (z0 : z = 0 → 1 ≤ r ∧ 1 ≤ R) (z1 : z ≠ 0 → x ≤ R) : 0 < rchk j z r R → rgood j x := by
  obtain ⟨-, al, w, b, -⟩ := F.1 j hj
  --> al : 0 ≤ cAl (aC j);  w : ∀ k < 8, 0 < aW j k;  b : ∀ s < 2, ∀ k < 5, 0 ≤ aB j s k
  have kp (k) : 0 < ka (aK j) k := by unfold ka kl; /-> ⊢ 0 < 8192 / 4 ^ (aK j + k % 7) -/ positivity
  delta rchk; beta_reduce; extract_lets H L lo hi de G a g g2 m1 m2 s1 s2 C A B
  --> H L : ℕ → ℕ → ℝ;  lo hi de G : ℕ → ℝ;  a g g2 m1 m2 s1 s2 : ℝ;  C : ℝ → ℝ → ℝ;  A B : ℝ
  --> ⊢ 0 < min A (A * B - min (C (aD j) 0.5) (C (-aD j) (-0.5)) ^ 2) → rgood j x
  intro h
  --> h : 0 < min A (A * B - min (C (aD j) 0.5) (C (-aD j) (-0.5)) ^ 2)
  have E (s) (hs : s < 2) (k) (hk : k < 5) : 0 ≤ Real.exp (-aB j s k * x) ∧ L s k ≤ Real.exp (-aB j s k * x) ∧ Real.exp (-aB j s k * x) ≤ H s k := by
    have := b s hs k hk
    --> this : 0 ≤ aB j s k
    refine ⟨by positivity, ?_, by simp only [H, neg_mul]; /-> ⊢ Real.exp (-(aB j s k * x)) ≤ Real.exp (-(aB j s k * r)) -/ gcongr⟩
    --> ⊢ L s k ≤ Real.exp (-aB j s k * x)
    simp only [L, H]; split_ifs with e; /-> e : z = 0  ⊢ 0 ≤ Real.exp (-aB j s k * x) -/ positivity
    --> e : ¬z = 0  ⊢ Real.exp (-aB j s k * r) * (1 - aB j s k * (R - r)) ≤ Real.exp (-aB j s k * x)
    rw [show -aB j s k * x = -aB j s k * r + -aB j s k * (x-r) by ring, Real.exp_add]; gcongr
    --> ⊢ 1 - aB j s k * (R - r) ≤ Real.exp (-aB j s k * (x - r))
    linarith only [Real.add_one_le_exp (-aB j s k * (x-r)), mul_le_mul_of_nonneg_left (z1 e) this]
  have l (s) (hs : s < 2) : lo s ≤ rp j s x := sle fun k hk => mlo_le le_rfl (E s hs k hk)
  have u (s) (hs : s < 2) : hi s ≤ -rp j s x := (sle fun k hk => mlo_le le_rfl (E s hs k hk)).trans (by simp [rp])
  have d (s) (hs : s < 2) : de s ≤ rd j s x - rp j s x ^ 2 := sub_le_sub (sle fun k hk => mlo_le le_rfl (E s hs k hk)) (sq_min (l s hs) (u s hs))
  have hG (k) : G k ≤ Real.exp (-ka (aK j) k * x^2) := by
    simp only [G, neg_mul]; split_ifs with e; positivity; have := kp k; have := z1 e; /-> e : ¬z = 0;  this✝ : 0 < ka (aK j) k;  this : x ≤ R  ⊢ Real.exp (-(ka (aK j) k * R ^ 2)) ≤ Real.exp (-(ka (aK j) k * x ^ 2)) -/ gcongr
  have a0 : 0 < a := kp 7
  have hg : 0 ≤ Real.exp (-a*x^2) ∧ g2 ≤ Real.exp (-a*x^2) ∧ Real.exp (-a*x^2) ≤ g := ⟨by positivity, hG 7, by simp only [g, neg_mul]; /-> ⊢ Real.exp (-(a * x ^ 2)) ≤ Real.exp (-(a * r ^ 2)) -/ gcongr⟩
  have ht : 0 ≤ a*x*Real.exp (-a*x^2) ∧ a*r*g2 ≤ a*x*Real.exp (-a*x^2) ∧ a*x*Real.exp (-a*x^2) ≤ if z = 0 then 1/r else a*R*g := by
    refine ⟨by positivity, (mul_le_mul_of_nonneg_left hg.2.1 (by positivity)).trans (by gcongr), ?_⟩
    --> ⊢ a * x * Real.exp (-a * x ^ 2) ≤ if z = 0 then 1 / r else a * R * g
    split_ifs with e
    --> e : z = 0  ⊢ a * x * Real.exp (-a * x ^ 2) ≤ 1 / r
    · rw [neg_mul, Real.exp_neg, ← div_eq_mul_inv, div_le_div_iff₀ (Real.exp_pos _) (by linarith only [(z0 e).1])]
      --> ⊢ a * x * r ≤ 1 * Real.exp (a * x ^ 2)
      linarith only [Real.add_one_le_exp (a*x^2), mul_le_mul_of_nonneg_left rx (mul_pos a0 x0).le]
    --> e : ¬z = 0  ⊢ a * x * Real.exp (-a * x ^ 2) ≤ a * R * g
    · have := z1 e; /-> this : x ≤ R -/ exact mul_le_mul (by gcongr) hg.2.2 hg.1 (mul_nonneg a0.le (x0.le.trans this))
  have hC {p q P Q : ℝ} (hp : p ≤ P) (hq : q ≤ Q) : C p q ≤ min x 1 * (P + Q/x) := by
    refine (add_le_add (mlo_le (t := min x 1) hp ⟨by positivity, min_le_min rx le_rfl, ?_⟩) (mlo_le (t := 1 / max x 1) hq ⟨by positivity, ?_, by simp only [s2]; gcongr⟩)).trans_eq ?_
    --> ⊢ min x 1 ≤ m2
    · by_cases e : z = 0
      --> e : z = 0
      · exact (min_le_right _ _).trans (le_min (z0 e).2 le_rfl)
      --> e : ¬z = 0
      · exact min_le_min (z1 e) le_rfl
    --> ⊢ s1 ≤ 1 / max x 1
    · simp only [s1]; split_ifs with e; positivity; have := z1 e; /-> e : ¬z = 0;  this : x ≤ R  ⊢ 1 / max R 1 ≤ 1 / max x 1 -/ gcongr
    --> ⊢ P * min x 1 + Q * (1 / max x 1) = min x 1 * (P + Q / x)
    · rcases le_total x 1 with e | e <;> simp [e] <;> field_simp
  have w7 := (w 7 (by omega)).le
  --> w7 : 0 ≤ aW j 7
  have hA : A ≤ min x 1 * (cEr (aC j) + cAl (aC j)/2 * rV j 1 0 x - (aD j + 1/x/2)) :=
    (hC (add_le_add le_rfl (mul_le_mul_of_nonneg_left (d 1 (by omega)) (by positivity))) (sub_le_sub_right (mul_le_mul_of_nonneg_left (l 1 (by omega)) al) _)).trans_eq (by simp only [rV, neg_zero, zero_mul, Real.exp_zero]; /-> ⊢ min x 1 * (cEr (aC j) - aD j + cAl (aC j) / 2 * (rd j 1 x - rp j 1 x ^ 2) + (cAl (aC j) * rp j 1 x - 0.5) / x) = min x 1 * (cEr (aC j) + cAl (aC j) / 2 * (1 * (rd j 1 x - rp j 1 x ^ 2 - 2 * 0 * x * rp j 1 x) + 1 / x * (2 * 1 * rp j 1 x)) - (aD j + 1 / x / 2)) -/ ring)
  have hB : B ≤ min x 1 * (aW j 8 + rW j x + aW j 7 * rV j 0 a x - (aD j + 1/x/2)) :=
    (hC (add_le_add (add_le_add le_rfl (sle fun k hk => mul_le_mul_of_nonneg_left (hG k) (w k (by omega)).le)) (mul_le_mul_of_nonneg_left (add_le_add (mlo_le (d 0 two_pos) hg) (mul_le_mul_of_nonneg_left (mlo_le (u 0 two_pos) ht) two_pos.le)) w7)) (sub_le_sub_right (mul_le_mul_of_nonneg_left (mlo_le (l 0 two_pos) hg) (by positivity)) _)).trans_eq (by simp only [rV, rW]; ring)
  have hV := sq_min (x := min x 1 * (aD j + 1/x/2)) ((hC (le_refl (aD j)) (le_refl 0.5)).trans_eq (by ring)) ((hC (le_refl (-aD j)) (le_refl (-0.5))).trans_eq (by ring))
  --> hV : (min x 1 * (aD j + 1 / x / 2)) ^ 2 ≤ min (C (aD j) 0.5) (C (-aD j) (-0.5)) ^ 2
  obtain ⟨h1, h2⟩ := lt_min_iff.1 h
  --> h1 : 0 < A;  h2 : 0 < A * B - min (C (aD j) 0.5) (C (-aD j) (-0.5)) ^ 2
  intro p e
  --> p e : ℝ
  --> ⊢ (aD j + 1 / x / 2) * (p + e) ^ 2 ≤ (cEr (aC j) + cAl (aC j) / 2 * rV j 1 0 x) * e ^ 2 + (aW j 8 + rW j x + aW j 7 * rV j 0 (ka (aK j) 7) x) * p ^ 2
  have k (V : ℝ) (hv : V^2 ≤ A*B) : 2*V*p*e ≤ A*e^2+B*p^2 := le_of_mul_le_mul_left (by linarith only [sq_nonneg (A*e-V*p), mul_le_mul_of_nonneg_right hv (sq_nonneg p)]) h1
  refine le_of_mul_le_mul_left ?_ (show 0 < min x 1 by positivity)
  --> ⊢ min x 1 * ((aD j + 1 / x / 2) * (p + e) ^ 2) ≤ min x 1 * (… + …)
  rw [show a = ka (aK j) 7 from rfl] at hB
  --> hB : B ≤ min x 1 * (aW j 8 + rW j x + aW j 7 * rV j 0 (ka (aK j) 7) x - (aD j + 1 / x / 2))
  linarith only [k _ (hV.trans (sub_pos.1 h2).le), mul_le_mul_of_nonneg_right hA (sq_nonneg e), mul_le_mul_of_nonneg_right hB (sq_nonneg p)]
theorem rgood_ok (F : Ra.Facts) {j} (hj : j < nA) {x : ℝ} (x0 : 0 < x) : rgood j x := by
  obtain ⟨-, -, -, -, a, b⟩ := F.1 j hj
  --> a : 0 < rchk j 0 1048576 1048576;  b : rrec 48 j 0 1048576 = 0
  have (n : ℕ) : ∀ r R, rrec n j r R = 0 → 0 ≤ r → r ≤ x → x ≤ R → rgood j x := by
    induction n with
    --> ⊢ ∀ (r R : ℝ), rrec 0 j r R = 0 → 0 ≤ r → r ≤ x → x ≤ R → rgood j x
    | zero => intro r R h; rw [rrec] at h; /-> r R : ℝ;  h : (if 0 = 0 then 1 else if 0 < rchk j 1 r R then 0 else if rrec (0 - 1) j r ((r + R) / 2) ≠ 0 then 1 else rrec (0 - 1) j ((r + R) / 2) R) = 0 -/ simp at h
    | succ n ih =>
      --> ih : ∀ (r R : ℝ), rrec n j r R = 0 → 0 ≤ r → r ≤ x → x ≤ R → rgood j x
      --> ⊢ ∀ (r R : ℝ), rrec (n + 1) j r R = 0 → 0 ≤ r → r ≤ x → x ≤ R → rgood j x
      intro r R h a b c; rw [rrec, if_neg (by omega)] at h; split_ifs at h with p q
      --> r R : ℝ;  a : 0 ≤ r;  b : r ≤ x;  c : x ≤ R;  p : 0 < rchk j 1 r R;  h : 0 = 0
      · exact rchk_ok F hj a x0 b (by simp) (fun _ => c) p
      --> r R : ℝ;  a : 0 ≤ r;  b : r ≤ x;  c : x ≤ R;  p : ¬0 < rchk j 1 r R
      --> q : ¬rrec (n + 1 - 1) j r ((r + R) / 2) ≠ 0;  h : rrec (n + 1 - 1) j ((r + R) / 2) R = 0
      · exact (le_total x ((r+R)/2)).elim (ih _ _ (by simpa using q) a b) (ih _ _ h (by linarith) · c)
  rcases le_total x 1048576 with h | h
  --> h : x ≤ 1048576
  · exact this _ _ _ b le_rfl x0.le h
  --> h : 1048576 ≤ x
  · exact rchk_ok F hj (by norm_num) x0 h (by norm_num) (by simp) a
theorem slow_exp {b : ℝ} (hb : 0 ≤ b) (y : Space) (n : ℕ) : Slow fun x => Real.exp (-b * ‖x - y‖^n) :=
  .of_bounded (by fun_prop) 1 fun x => by simp; /-> ⊢ 0 ≤ b * ‖x - y‖ ^ n -/ positivity
theorem rV_ok {j s} (hb : ∀ k < 5, 0 ≤ aB j s k) {a : ℝ} (ha : 0 ≤ a) (y : Space) {u : Fn} (hu : Trial u) : Weight (fun x => rV j s a ‖x - y‖) ∧ ∫ x, rV j s a ‖x - y‖ * u x ^ 2 ≤ ∫ x, gs a y x * gradSq u x := by
  have S (c : ℕ → ℝ) : Slow fun x => ∑ k ∈ range 5, c k * Real.exp (-aB j s k * ‖x - y‖) := Slow.sum _ fun k hk => by simpa only [pow_one] using (slow_exp (hb k (mem_range.1 hk)) y 1).const_mul (c k)
  have p : Slow fun x => rp j s ‖x - y‖ := S _
  have d : Slow fun x => rd j s ‖x - y‖ := S _
  have g := slow_exp ha y 2
  --> g : Slow fun x => Real.exp (-a * ‖x - y‖ ^ 2)
  have n : Slow fun x : Space => 2 * a * ‖x - y‖ := by fun_prop
  have i : Weight fun x : Space => 1 / ‖x - y‖ := by fun_prop
  have W : Weight (fun x => rV j s a ‖x - y‖) := (g.mul ((d.sub (p.pow 2)).sub (n.mul p))).weight.add (i.mul_slow ((g.const_mul 2).mul p))
  refine ⟨W, ext_trial W g.weight (fun u hu => ?_) hu⟩
  --> hu✝ : Trial u✝;  hu : Test u
  --> ⊢ ∫ (x : Space), rV j s a ‖x - y‖ * u x ^ 2 ≤ ∫ (x : Space), gs a y x * gradSq u x
  have D (r) : HasDerivAt (fun r => Real.exp (-a*r^2) * rp j s r) (Real.exp (-a*r^2) * (rd j s r - 2*a*r*rp j s r)) r := by
    have : HasDerivAt (rp j s) (rd j s r) r := HasDerivAt.fun_sum fun k _ => ((((hasDerivAt_id' r).const_mul (-aB j s k)).exp).const_mul _).congr_deriv (by ring)
    exact ((((hasDerivAt_pow 2 r).const_mul (-a)).exp).mul this).congr_deriv (by simp; /-> ⊢ -(Real.exp (-(a * r ^ 2)) * (a * (2 * r)) * rp j s r) + Real.exp (-(a * r ^ 2)) * rd j s r = Real.exp (-(a * r ^ 2)) * (rd j s r - 2 * a * r * rp j s r) -/ ring)
  refine barta_radial hu y Set.countable_empty (fun r _ => (D r).continuousAt.continuousWithinAt) (fun r _ _ => D r) (by simpa only [one_div_mul_eq_div] using i.mul_slow (g.mul p)) (g.mul (d.sub (n.mul p))).weight g.weight W fun x r r0 e => ?_
  --> x : Space;  r : ℝ;  r0 : r > 0;  e : ‖x - y‖ = r
  --> ⊢ 0 ≤ gs a y x ∧ (gs a y x = 0 → Real.exp (-a * r ^ 2) * rp j s r = 0) ∧ rV j s a ‖x - y‖ ≤ Real.exp (-a * r ^ 2) * (rd j s r - 2 * a * r * rp j s r) + 2 * (Real.exp (-a * r ^ 2) * rp j s r) / r - (Real.exp (-a * r ^ 2) * rp j s r) ^ 2 / gs a y x
  simp only [e, rV, gs]; /-> ⊢ 0 ≤ Real.exp (-a * r ^ 2) ∧ (Real.exp (-a * r ^ 2) = 0 → …) ∧ Real.exp (-a * r ^ 2) * (rd j s r - rp j s r ^ 2 - 2 * a * r * rp j s r) + 1 / r * (2 * Real.exp (-a * r ^ 2) * rp j s r) ≤ … - … / Real.exp (-a * r ^ 2) -/ exact ⟨by positivity, fun h => by rw [h, zero_mul], le_of_eq (by field_simp; /-> ⊢ r * (rd j s r - rp j s r ^ 2 - a * r * rp j s r * 2) + rp j s r * 2 = r * (rd j s r - a * r * rp j s r * 2) + rp j s r * 2 - r * rp j s r ^ 2 -/ ring)⟩
def dns (φ : Fn) (k : ℕ) : Fn := if k = 7 then gradSq φ else fun x => φ x * φ x
def Mk (l k : ℕ) (y : Space) (φ : Fn) : ℝ := ∫ x, gs (ka l k) y x * dns φ k x
theorem ka_pos (l k) : 0 < ka l k := by unfold ka kl; /-> ⊢ 0 < 8192 / 4 ^ (l + k % 7) -/ positivity
theorem anchor (F : Ra.Facts) {j} (hj : j < nA) (y : Space) {φ η u : Fn} (hφ : Trial φ) (hη : Trial η) (hu : Trial u) (e : ∀ x, φ x + η x = u x) :
    aD j * ip u u + wp (fun x => 1/‖x - y‖) u u / 2 ≤ cAl (aC j) * kin η η + cEr (aC j) * ip η η + aW j 8 * ip φ φ + ∑ k ∈ range 8, aW j k * Mk (aK j) k y φ := by
  obtain ⟨-, al, w, b, -⟩ := F.1 j hj
  --> al : 0 ≤ cAl (aC j);  w : ∀ k < 8, 0 < aW j k;  b : ∀ s < 2, ∀ k < 5, 0 ≤ aB j s k
  obtain ⟨w1, i1⟩ := rV_ok (b 1 (by omega)) le_rfl y hη
  --> w1 : Weight fun x => rV j 1 0 ‖x - y‖
  --> i1 : ∫ (x : Space), rV j 1 0 ‖x - y‖ * η x ^ 2 ≤ ∫ (x : Space), gs 0 y x * gradSq η x
  obtain ⟨w2, i2⟩ := rV_ok (b 0 (by omega)) (ka_pos (aK j) 7).le y hφ
  --> w2 : Weight fun x => rV j 0 (ka (aK j) 7) ‖x - y‖
  --> i2 : ∫ (x : Space), rV j 0 (ka (aK j) 7) ‖x - y‖ * φ x ^ 2 ≤ ∫ (x : Space), gs (ka (aK j) 7) y x * gradSq φ x
  have w3 : Weight fun x => rW j ‖x - y‖ := Weight.sum _ fun k _ => (slow_exp (ka_pos _ _).le y 2).weight.const_mul _
  have k (A B C D : Fn) (a b c d e : ℝ) (hA : Weight A) (hB : Weight B) (hC : Weight C) (hD : Weight D) (h : ∀ᵐ x, (a + D x/2) * u x^2 ≤ (b + c * A x) * η x^2 + (d + C x + e * B x) * φ x^2) :
      a * ip u u + wp D u u / 2 ≤ b * ip η η + c * (∫ x, A x * η x^2) + (d * ip φ φ + wp C φ φ + e * ∫ x, B x * φ x^2) := by
    have := integral_mono_ae (by fun_prop) (by fun_prop) h
    --> this : ∫ (x : Space), (a + D x / 2) * u x ^ 2 ≤ ∫ (x : Space), (b + c * A x) * η x ^ 2 + (d + C x + e * B x) * φ x ^ 2
    simp (disch := fun_prop) only [add_mul, div_mul_eq_mul_div, mul_assoc, integral_add, integral_div, integral_const_mul] at this
    --> this : (a * ∫ (a : Space), u a ^ 2) + (∫ (a : Space), D a * u a ^ 2) / 2 ≤ ((b * ∫ (a : Space), η a ^ 2) + c * ∫ (a : Space), A a * η a ^ 2) + (((d * ∫ (a : Space), φ a ^ 2) + ∫ (a : Space), C a * φ a ^ 2) + e * ∫ (a : Space), B a * φ a ^ 2)
    simpa only [ip, wp, sq] using this
  have h := k _ _ _ (fun x => 1/‖x - y‖) _ _ _ _ _ w1 w2 w3 (by fun_prop) ((volume.ae_ne y).mono fun x hx => e x ▸ rgood_ok F hj (norm_sub_pos_iff.2 hx) (φ x) (η x))
  --> h : aD j * ip u u + wp (fun x => 1 / ‖x - y‖) u u / 2 ≤ (cEr (aC j) * ip η η + cAl (aC j) / 2 * ∫ (x : Space), rV j 1 0 ‖x - y‖ * η x ^ 2) + (aW j 8 * ip φ φ + wp (fun x => rW j ‖x - y‖) φ φ + aW j 7 * ∫ (x : Space), rV j 0 (ka (aK j) 7) ‖x - y‖ * φ x ^ 2)
  have s : wp (fun x => rW j ‖x - y‖) φ φ = ∑ k ∈ range 7, aW j k * Mk (aK j) k y φ := (wp_sum 7 (aW j) (fun k => (trial_gs (ka_pos (aK j) k) y).weight) hφ hφ).trans (sc fun k hk => by simp [Mk, dns, hk.ne, wp])
  simp only [gs, neg_zero, zero_mul, Real.exp_zero, one_mul] at i1
  --> i1 : ∫ (x : Space), rV j 1 0 ‖x - y‖ * η x ^ 2 ≤ ∫ (x : Space), gradSq η x
  change _ ≤ Mk (aK j) 7 y φ at i2
  --> i2 : ∫ (x : Space), rV j 0 (ka (aK j) 7) ‖x - y‖ * φ x ^ 2 ≤ Mk (aK j) 7 y φ
  rw [sum_range_succ, kin_self hη]
  --> ⊢ … ≤ cAl (aC j) * ((∫ (x : Space), gradSq η x) / 2) + cEr (aC j) * ip η η + aW j 8 * ip φ φ + (∑ x ∈ range 7, aW j x * Mk (aK j) x y φ + aW j 7 * Mk (aK j) 7 y φ)
  linarith [mul_le_mul_of_nonneg_left i1 al, mul_le_mul_of_nonneg_left i2 (w 7 (by omega)).le]
end
end

-- Module Up
def Up.Facts : Prop :=
  ((Numerics.erf (4 : ℝ)) ≥ (0.9999999 : ℝ)) ∧
  (((0 : ℝ) < Numerics.«ut») ∧ ((Numerics.psd (Numerics.«nu») fun «i» «j» : ℕ => ((Numerics.«uS» «i» «j») - (if («i» = «j») then (0.000000000001 : ℝ) else (0 : ℝ)))) ∧ ((Numerics.psd (Numerics.«nu») fun «i» «j» : ℕ => ((Numerics.«uS» «i» «j») - (Numerics.«ut» * (∑ «k» ∈ Finset.range (Numerics.«nu»), ((Numerics.«uSGS» «i» «k») * (Numerics.«uGS» «k» «j»)))))) ∧ (∀ «i» : ℕ, «i» < (Numerics.«nu») → (∀ «j» : ℕ, «j» < (Numerics.«nu») → ((Numerics.«uG» «i» «j») = (Numerics.«uG» «j» «i»))))))) ∧
  (∀ «i» : ℕ, «i» < (Numerics.«nu») → (∀ «j» : ℕ, «j» < (Numerics.«nu») → (((0 : ℝ) ≤ (Numerics.«pQ» «i» «j»)) ∧ (((0.00000001 : ℝ) ≤ (Numerics.«pS» «i» «j»)) ∧ (((Numerics.«pS» «i» «j») ≤ (1000 : ℝ)) ∧ (∀ «k» : ℕ, «k» < (3 : ℕ) → ((|(Numerics.«pP» «i» «j» «k»)|) ≤ (16 : ℝ)))))))) ∧
  ((Numerics.«uE») < (Numerics.«uErr»)) ∧
  True
section
noncomputable section
open QM Numerics Finset
set_option maxRecDepth 10000
theorem cpi : 0 ≤ 2 / √Real.pi ∧ 2 / √Real.pi ≤ 2 := ⟨by positivity, div_le_self (by norm_num) (Real.one_le_sqrt.2 (by linarith [Real.pi_gt_three]))⟩
theorem cpi_abs {x e : ℝ} (h : |x| ≤ e) : |2 / √Real.pi * x| ≤ 2 * e := by
  rw [abs_mul, abs_of_nonneg cpi.1]; /-> ⊢ 2 / √Real.pi * |x| ≤ 2 * e -/ exact mul_le_mul cpi.2 h (abs_nonneg _) (by norm_num)
theorem sc_mu (a b r) : |softCoulomb a r - softCoulomb b r| ≤ 2 * |a - b| := by
  unfold softCoulomb
  --> ⊢ |(2 / √Real.pi * ∫ (t : ℝ) in 0..a, Real.exp (-t ^ 2 * r ^ 2)) - 2 / √Real.pi * ∫ (t : ℝ) in 0..b, Real.exp (-t ^ 2 * r ^ 2)| ≤ 2 * |a - b|
  rw [← mul_sub, intervalIntegral.integral_interval_sub_left (Continuous.intervalIntegrable (by fun_prop) _ _) (Continuous.intervalIntegrable (by fun_prop) _ _)]
  --> ⊢ |2 / √Real.pi * ∫ (x : ℝ) in b..a, Real.exp (-x ^ 2 * r ^ 2)| ≤ 2 * |a - b|
  refine cpi_abs ((intervalIntegral.norm_integral_le_of_norm_le_const (C := 1) (f := fun t => Real.exp (-t^2*r^2)) fun t _ => ?_).trans (by simp))
  --> t : ℝ;  x✝ : t ∈ Set.uIoc b a  ⊢ ‖Real.exp (-t ^ 2 * r ^ 2)‖ ≤ 1
  simp; /-> ⊢ 0 ≤ t ^ 2 * r ^ 2 -/ positivity
theorem gauss_lip (a b : ℝ) : |Real.exp (-a^2) - Real.exp (-b^2)| ≤ |a - b| := by
  have := convex_univ.norm_image_sub_le_of_norm_hasDerivWithin_le (C := 1) (f := fun x : ℝ => Real.exp (-x^2)) (fun x _ => ((hasDerivAt_pow 2 x).fun_neg.exp).hasDerivWithinAt) (fun x _ => by
    simp [Real.exp_neg]; rw [inv_mul_le_one₀ (Real.exp_pos _)]; nlinarith [Real.add_one_le_exp (x^2), sq_abs x, sq_nonneg (|x|-1)]) (Set.mem_univ b) (Set.mem_univ a)
  simpa using this
theorem sc_r {m} (h : 0 ≤ m) (a b) : |softCoulomb m a - softCoulomb m b| ≤ 2 * (m^2 * |a - b|) := by
  unfold softCoulomb
  --> ⊢ |(2 / √Real.pi * ∫ (t : ℝ) in 0..m, Real.exp (-t ^ 2 * a ^ 2)) - 2 / √Real.pi * ∫ (t : ℝ) in 0..m, Real.exp (-t ^ 2 * b ^ 2)| ≤ 2 * (m ^ 2 * |a - b|)
  rw [← mul_sub, ← intervalIntegral.integral_sub (Continuous.intervalIntegrable (by fun_prop) _ _) (Continuous.intervalIntegrable (by fun_prop) _ _)]
  --> ⊢ |2 / √Real.pi * ∫ (x : ℝ) in 0..m, Real.exp (-x ^ 2 * a ^ 2) - Real.exp (-x ^ 2 * b ^ 2)| ≤ 2 * (m ^ 2 * |a - b|)
  refine cpi_abs ((intervalIntegral.norm_integral_le_of_norm_le_const (C := m * |a-b|) (f := fun t => Real.exp (-t^2*a^2) - Real.exp (-t^2*b^2)) fun t ht => ?_).trans (by rw [sub_zero, abs_of_nonneg h]; /-> ⊢ m * |a - b| * m ≤ m ^ 2 * |a - b| -/ linarith))
  --> t : ℝ;  ht : t ∈ Set.uIoc 0 m
  --> ⊢ ‖Real.exp (-t ^ 2 * a ^ 2) - Real.exp (-t ^ 2 * b ^ 2)‖ ≤ m * |a - b|
  rw [Set.uIoc_of_le h] at ht
  --> ht : t ∈ Set.Ioc 0 m
  have := gauss_lip (t*a) (t*b); rw [← mul_sub, abs_mul, abs_of_pos ht.1, mul_pow, mul_pow] at this
  --> this : |Real.exp (-(t ^ 2 * a ^ 2)) - Real.exp (-(t ^ 2 * b ^ 2))| ≤ t * |a - b|
  simp only [neg_mul]; /-> ⊢ ‖Real.exp (-(t ^ 2 * a ^ 2)) - Real.exp (-(t ^ 2 * b ^ 2))‖ ≤ m * |a - b| -/ exact this.trans (by gcongr; /-> ⊢ t ≤ m -/ exact ht.2)
theorem ndiv (a b : ℕ) : |((a / b : ℕ) : ℝ) - a / b| ≤ 1 := by
  rw [← Nat.floor_div_eq_div (K := ℝ)]; exact Nat.abs_floor_sub_le (by positivity)
theorem sc_bd {m} (h : 0 ≤ m) (r) : 0 ≤ softCoulomb m r ∧ softCoulomb m r ≤ 2 * m := by
  refine ⟨by apply softCoulomb_nonneg; exact h, (le_abs_self _).trans ?_⟩
  --> ⊢ |softCoulomb m r| ≤ 2 * m
  simpa [abs_of_nonneg h, show softCoulomb 0 r = 0 by simp [softCoulomb]] using sc_mu m 0 r
theorem ker_ok (E4 : 0.9999999 ≤ erf 4) {s : ℕ} (r : ℕ) (hs : (0:ℝ) < s) : |ker s r / 1073741824 - softCoulomb (67108864 / s) (r / 67108864)| ≤ 0.000008 * (67108864 / s) + 1e-9 := by
  have e : softCoulomb (67108864 / s) (r / 67108864) = 67108864 / s * softCoulomb 1 (r / s) := by
    simp only [softCoulomb_eq_boys]; /-> ⊢ 2 * (67108864 / ↑s) / √Real.pi * boys 0 ((67108864 / ↑s) ^ 2 * (↑r / 67108864) ^ 2) = 67108864 / ↑s * (2 * 1 / √Real.pi * boys 0 (1 ^ 2 * (↑r / ↑s) ^ 2)) -/ ring_nf
  have fin (k b : ℝ) (h1 : |k - 67108864 / s * b * 1073741824| ≤ 1) (h2 : |b - softCoulomb 1 (r/s)| ≤ 0.000008) : |k / 1073741824 - 67108864 / s * softCoulomb 1 (r / s)| ≤ 0.000008 * (67108864 / s) + 1e-9 := by
    have m : (0:ℝ) < 67108864 / s := by positivity
    generalize (67108864 / s : ℝ) = z at *
    --> z : ℝ;  e : softCoulomb z (↑r / 67108864) = z * softCoulomb 1 (↑r / ↑s)
    --> h1 : |k - z * b * 1073741824| ≤ 1;  m : 0 < z
    --> ⊢ |k / 1073741824 - z * softCoulomb 1 (↑r / ↑s)| ≤ 8e-6 * z + 1e-9
    rw [abs_le] at *; /-> h2 : -8e-6 ≤ b - softCoulomb 1 (↑r / ↑s) ∧ b - softCoulomb 1 (↑r / ↑s) ≤ 8e-6;  h1 : -1 ≤ k - z * b * 1073741824 ∧ k - z * b * 1073741824 ≤ 1  ⊢ -(8e-6 * z + 1e-9) ≤ … ∧ k / 1073741824 - z * softCoulomb 1 (↑r / ↑s) ≤ 8e-6 * z + 1e-9 -/ constructor <;> nlinarith [h1.1, h1.2, h2.1, h2.2]
  rw [e]; delta Numerics.ker; split_ifs with h
  --> h : r < 4 * s
  --> ⊢ |↑(btab (r * 262144 / s) * 4294967296 / s) / 1073741824 - 67108864 / ↑s * softCoulomb 1 (↑r / ↑s)| ≤ 8e-6 * (67108864 / ↑s) + 1e-9
  · have i := ndiv (r * 262144) s; obtain ⟨j, hj⟩ : ∃ j, r * 262144 / s = j := ⟨_, rfl⟩
    --> i : |↑(r * 262144 / s) - ↑(r * 262144) / ↑s| ≤ 1
    rw [hj] at i ⊢; clear hj
    --> i : |↑j - ↑(r * 262144) / ↑s| ≤ 1
    --> ⊢ |↑(btab j * 4294967296 / s) / 1073741824 - …| ≤ 8e-6 * (67108864 / ↑s) + 1e-9
    refine fin _ (btab j / 16777216) (by generalize btab j = m; refine le_trans (le_of_eq (congrArg _ (congrArg _ ?_))) (ndiv (m * 4294967296) s); push_cast; ring) ?_
    --> ⊢ |↑(btab j) / 16777216 - softCoulomb 1 (↑r / ↑s)| ≤ 8e-6
    have q : sft (j / 262144) = softCoulomb 1 (j / 262144) := by rw [sft, Om_eq (by norm_num) (by positivity)]; /-> ⊢ softCoulomb (1 / √1.0) (↑j / 262144) = softCoulomb 1 (↑j / 262144) -/ norm_num
    have b := sc_bd zero_le_one (j / 262144)
    --> b : 0 ≤ softCoulomb 1 (↑j / 262144) ∧ softCoulomb 1 (↑j / 262144) ≤ 2 * 1
    have t : |btab j - sft (j / 262144) * 16777216| ≤ 1 := fx_ok (.inl (by linarith)) (.inl (by linarith))
    have l := sc_r zero_le_one (j / 262144) (r / s)
    --> l : |softCoulomb 1 (↑j / 262144) - softCoulomb 1 (↑r / ↑s)| ≤ 2 * (1 ^ 2 * |↑j / 262144 - ↑r / ↑s|)
    push_cast at i; rw [mul_div_right_comm, abs_le] at i
    --> i : -1 ≤ ↑j - ↑r / ↑s * 262144 ∧ ↑j - ↑r / ↑s * 262144 ≤ 1
    have : |(j / 262144 - r / s : ℝ)| ≤ 1 / 262144 := by rw [abs_le]; /-> ⊢ -(1 / 262144) ≤ ↑j / 262144 - ↑r / ↑s ∧ ↑j / 262144 - ↑r / ↑s ≤ 1 / 262144 -/ constructor <;> linarith
    rw [abs_le] at t l ⊢; /-> t : -1 ≤ ↑(btab j) - sft (↑j / 262144) * 16777216 ∧ ↑(btab j) - sft (↑j / 262144) * 16777216 ≤ 1;  l : -(2 * (1 ^ 2 * |↑j / 262144 - ↑r / ↑s|)) ≤ … ∧ softCoulomb 1 (↑j / 262144) - softCoulomb 1 (↑r / ↑s) ≤ …  ⊢ -8e-6 ≤ ↑(btab j) / 16777216 - softCoulomb 1 (↑r / ↑s) ∧ ↑(btab j) / 16777216 - softCoulomb 1 (↑r / ↑s) ≤ 8e-6 -/ constructor <;> linarith
  --> h : ¬r < 4 * s
  --> ⊢ |↑(72057594037927936 / r) / 1073741824 - 67108864 / ↑s * softCoulomb 1 (↑r / ↑s)| ≤ 8e-6 * (67108864 / ↑s) + 1e-9
  · have h : (4:ℝ) * s ≤ r := by exact_mod_cast not_lt.1 h
    have u : (4:ℝ) ≤ r / s := by rwa [le_div_iff₀ hs]
    refine fin _ (1 / (r / s)) (by convert ndiv 72057594037927936 r using 3; push_cast; field_simp; norm_num) ?_
    --> ⊢ |1 / (↑r / ↑s) - softCoulomb 1 (↑r / ↑s)| ≤ 8e-6
    generalize (r / s : ℝ) = z at u; have z0 : 0 < z := by linarith
    --> z : ℝ;  u : 4 ≤ z  ⊢ |1 / z - softCoulomb 1 z| ≤ 8e-6
    have a := softCoulomb_le 1 z0
    --> a : softCoulomb 1 z ≤ 1 / z
    have b : softCoulomb (4 / z) z ≤ softCoulomb 1 z := by apply softCoulomb_mono; /-> ⊢ 4 / z ≤ 1 -/ rwa [div_le_one z0]
    rw [softCoulomb_eq_erf _ z0.ne', div_mul_cancel₀ _ z0.ne', div_eq_mul_one_div] at b
    --> b : erf 4 * (1 / z) ≤ softCoulomb 1 z
    have : 1 / z ≤ 1 := by rw [div_le_one z0]; /-> ⊢ 1 ≤ z -/ linarith
    have : 0 < 1 / z := by positivity
    rw [abs_le]; /-> ⊢ -8e-6 ≤ 1 / z - softCoulomb 1 z ∧ 1 / z - softCoulomb 1 z ≤ 8e-6 -/ constructor <;> nlinarith
theorem rt_ok (x r : ℕ) (h : √x ≤ 2^32) : |rt2 x r - √x| ≤ 1 := by
  unfold rt2; split_ifs with k
  --> k : (r - 1) * (r - 1) ≤ x ∧ x ≤ (r + 1) * (r + 1)  ⊢ |↑r - √↑x| ≤ 1
  · have a : √x ≤ r + 1 := Real.sqrt_le_iff.2 ⟨by positivity, by rw [sq]; /-> ⊢ ↑x ≤ (↑r + 1) * (↑r + 1) -/ exact_mod_cast k.2⟩
    have b : ((r - 1 : ℕ) : ℝ) ≤ √x := Real.le_sqrt_of_sq_le (by rw [sq]; /-> ⊢ ↑(r - 1) * ↑(r - 1) ≤ ↑x -/ exact_mod_cast k.1)
    have c : (r : ℝ) ≤ (r - 1 : ℕ) + 1 := by norm_cast; /-> ⊢ r ≤ r - 1 + 1 -/ omega
    rw [abs_le]; /-> ⊢ -1 ≤ ↑r - √↑x ∧ ↑r - √↑x ≤ 1 -/ constructor <;> linarith
  --> k : ¬((r - 1) * (r - 1) ≤ x ∧ x ≤ (r + 1) * (r + 1))  ⊢ |↑(fx (√↑x) 32) - √↑x| ≤ 1
  · exact fx_ok (.inl (by positivity)) (.inl h)
def uok (i j : ℕ) : Prop := 0 ≤ pQ i j ∧ 0.00000001 ≤ pS i j ∧ pS i j ≤ 1000 ∧ ∀ k < 3, |pP i j k| ≤ 16
def uOm (a b c d : ℕ) : ℝ := Om (pS a b + pS c d) (∑ t ∈ range 3, (pP a b t - pP c d t)^2)
theorem uker_ok (E4 : 0.9999999 ≤ erf 4) {a b c d} (p : uok a b) (q : uok c d) : |uker a b c d / 1073741824 - uOm a b c d| ≤ 0.00001 * uer (pS a b + pS c d) ∧ 0 ≤ uOm a b c d ∧ uOm a b c d ≤ 2 * uer (pS a b + pS c d) := by
  have X {a b} (p : uok a b) (k) (hk : k < 3) : |uX a b k - (pP a b k + 16) * 67108864| ≤ 1 := by
    have := abs_le.1 (p.2.2.2 k hk); /-> this : -16 ≤ pP a b k ∧ pP a b k ≤ 16 -/ exact fx_ok (.inl (by linarith)) (.inl (by linarith))
  have W {a b} (p : uok a b) : |uW a b - pS a b * 4503599627370496| ≤ 1 := fx_ok (.inl (by linarith [p.2.1])) (.inl (by linarith [p.2.2.1]))
  have D (x y) : (dsq x y : ℝ) = (x - y)^2 := by
    unfold dsq; split_ifs with h
    --> h : y < x  ⊢ ↑((x - y) * (x - y)) = (↑x - ↑y) ^ 2
    · simp [h.le, sq]
    --> h : ¬y < x  ⊢ ↑((y - x) * (y - x)) = (↑x - ↑y) ^ 2
    · simp [not_lt.1 h]; /-> ⊢ (↑y - ↑x) * (↑y - ↑x) = (↑x - ↑y) ^ 2 -/ ring
  have s0 : 0.00000002 ≤ pS a b + pS c d := by linarith [p.2.1, q.2.1]
  simp only [uker, uOm, uer]; rw [← vsq, Om_eq (by linarith) (norm_nonneg _)]
  set R := ‖vc (pP a b) - vc (pP c d)‖ with hR
  set r := dsq (uX a b 0) (uX c d 0) + dsq (uX a b 1) (uX c d 1) + dsq (uX a b 2) (uX c d 2) with hr
  --> ⊢ |↑(ker (rt2 (uW a b + uW c d) (rt1 (uW a b + uW c d))) (rt2 r (rt1 r))) / 1073741824 - softCoulomb (1 / √(pS a b + pS c d)) R| ≤ 1e-5 * (1 / √(pS a b + pS c d) + 3e-2 / (pS a b + pS c d) + 1e-3) ∧ 0 ≤ softCoulomb (1 / √(pS a b + pS c d)) R ∧ softCoulomb (1 / √(pS a b + pS c d)) R ≤ 2 * (1 / √(pS a b + pS c d) + 3e-2 / (pS a b + pS c d) + 1e-3)
  have R1 : R ≤ 60 := by
    refine abs_le_of_sq_le_sq' ?_ (by norm_num) |>.2
    --> ⊢ R ^ 2 ≤ 60 ^ 2
    rw [vsq]; refine (sle (g := fun _ => 32^2) fun k hk => ?_).trans (by norm_num)
    --> k : ℕ;  hk : k < 3  ⊢ (pP a b k - pP c d k) ^ 2 ≤ 32 ^ 2
    have := abs_le.1 (p.2.2.2 k hk); have := abs_le.1 (q.2.2.2 k hk); /-> this✝ : -16 ≤ pP a b k ∧ pP a b k ≤ 16;  this : -16 ≤ pP c d k ∧ pP c d k ≤ 16 -/ apply sq_le_sq' <;> linarith
  have R2 : |√r - 67108864 * R| ≤ 4 := by
    have : √r = ‖vc (fun k => uX a b k) - vc (fun k => uX c d k)‖ := by rw [← Real.sqrt_sq (norm_nonneg _), nsq, hr]; /-> ⊢ √↑(dsq (uX a b 0) (uX c d 0) + dsq (uX a b 1) (uX c d 1) + dsq (uX a b 2) (uX c d 2)) = √(((vc fun k => ↑(uX a b k)).ofLp 0 - (vc fun k => ↑(uX c d k)).ofLp 0) ^ 2 + ((vc fun k => ↑(uX a b k)).ofLp 1 - (vc fun k => ↑(uX c d k)).ofLp 1) ^ 2 + ((vc fun k => ↑(uX a b k)).ofLp 2 - (vc fun k => ↑(uX c d k)).ofLp 2) ^ 2) -/ simp [D]
    rw [this, show 67108864 * R = ‖(67108864:ℝ) • (vc (pP a b) - vc (pP c d))‖ by simp [norm_smul, hR]]
    --> ⊢ |‖(vc fun k => ↑(uX a b k)) - vc fun k => ↑(uX c d k)‖ - ‖67108864 • (vc (pP a b) - vc (pP c d))‖| ≤ 4
    refine (abs_norm_sub_norm_le _ _).trans (abs_le_of_sq_le_sq' ?_ (by norm_num)).2
    --> ⊢ ‖((vc fun k => ↑(uX a b k)) - vc fun k => ↑(uX c d k)) - 67108864 • (vc (pP a b) - vc (pP c d))‖ ^ 2 ≤ 4 ^ 2
    have z (k) (hk : k < 3) : ((uX a b k : ℝ) - uX c d k - 67108864 * (pP a b k - pP c d k))^2 ≤ 2^2 := by
      have := abs_le.1 (X p k hk); have := abs_le.1 (X q k hk); /-> this✝ : -1 ≤ ↑(uX a b k) - (pP a b k + 16) * 67108864 ∧ ↑(uX a b k) - (pP a b k + 16) * 67108864 ≤ 1;  this : -1 ≤ ↑(uX c d k) - (pP c d k + 16) * 67108864 ∧ ↑(uX c d k) - (pP c d k + 16) * 67108864 ≤ 1 -/ apply sq_le_sq' <;> linarith
    rw [nsq]; /-> ⊢ (….ofLp 0 - (67108864 • (vc (pP a b) - vc (pP c d))).ofLp 0) ^ 2 + (((vc fun k => ↑(uX a b k)) - vc fun k => ↑(uX c d k)).ofLp 1 - (67108864 • (vc (pP a b) - vc (pP c d))).ofLp 1) ^ 2 + (((vc fun k => ↑(uX a b k)) - vc fun k => ↑(uX c d k)).ofLp 2 - (67108864 • (vc (pP a b) - vc (pP c d))).ofLp 2) ^ 2 ≤ 4 ^ 2 -/ exact (add_le_add (add_le_add (z 0 (by omega)) (z 1 (by omega))) (z 2 (by omega))).trans (by norm_num)
  rw [abs_le] at R2
  --> R2 : -4 ≤ √↑r - 67108864 * R ∧ √↑r - 67108864 * R ≤ 4
  have R3 : |(rt2 r (rt1 r) : ℝ) / 67108864 - R| ≤ 5 / 67108864 := by
    have := abs_le.1 (rt_ok r (rt1 r) (by linarith)); rw [abs_le]; /-> this : -1 ≤ ↑(rt2 r (rt1 r)) - √↑r ∧ ↑(rt2 r (rt1 r)) - √↑r ≤ 1  ⊢ -(5 / 67108864) ≤ ↑(rt2 r (rt1 r)) / 67108864 - R ∧ ↑(rt2 r (rt1 r)) / 67108864 - R ≤ 5 / 67108864 -/ constructor <;> linarith
  have S1 : |((uW a b + uW c d : ℕ) : ℝ) - (pS a b + pS c d) * 4503599627370496| ≤ 2 := by
    have := abs_le.1 (W p); have := abs_le.1 (W q); push_cast; rw [abs_le]; /-> this✝ : -1 ≤ ↑(uW a b) - pS a b * 4503599627370496 ∧ ↑(uW a b) - pS a b * 4503599627370496 ≤ 1;  this : -1 ≤ ↑(uW c d) - pS c d * 4503599627370496 ∧ ↑(uW c d) - pS c d * 4503599627370496 ≤ 1  ⊢ -2 ≤ ↑(uW a b) + ↑(uW c d) - … ∧ ↑(uW a b) + ↑(uW c d) - (pS a b + pS c d) * 4503599627370496 ≤ 2 -/ constructor <;> linarith
  have s1 : pS a b + pS c d ≤ 2000 := by linarith [p.2.2.1, q.2.2.1]
  generalize rt2 r (rt1 r) = rn at *; generalize uW a b + uW c d = sn at *; generalize pS a b + pS c d = s at *
  --> rn : ℕ;  R3 : |↑rn / 67108864 - R| ≤ 5 / 67108864;  sn : ℕ;  s : ℝ;  s0 : 2e-8 ≤ s;  s1 : s ≤ 2000
  --> S1 : |↑sn - s * 4503599627370496| ≤ 2
  --> ⊢ |↑(ker (rt2 sn (rt1 sn)) rn) / 1073741824 - softCoulomb (1 / √s) R| ≤ 1e-5 * (1 / √s + 3e-2 / s + 1e-3) ∧ 0 ≤ softCoulomb (1 / √s) R ∧ softCoulomb (1 / √s) R ≤ 2 * (1 / √s + 3e-2 / s + 1e-3)
  clear_value R; clear! r; clear X W D hR R1
  obtain ⟨σ, σ0, rfl⟩ : ∃ σ : ℝ, 0 < σ ∧ s = σ^2 := ⟨√s, Real.sqrt_pos.2 (by linarith), (Real.sq_sqrt (by linarith)).symm⟩
  --> ⊢ |… - softCoulomb (1 / √(σ ^ 2)) R| ≤ 1e-5 * (1 / √(σ ^ 2) + 3e-2 / σ ^ 2 + 1e-3) ∧ 0 ≤ softCoulomb (1 / √(σ ^ 2)) R ∧ softCoulomb (1 / √(σ ^ 2)) R ≤ 2 * (1 / √(σ ^ 2) + 3e-2 / σ ^ 2 + 1e-3)
  have σ1 : 0.0001 ≤ σ := by nlinarith
  have σ2 : σ ≤ 50 := by nlinarith
  rw [abs_le] at S1
  --> S1 : -2 ≤ ↑sn - σ ^ 2 * 4503599627370496 ∧ ↑sn - σ ^ 2 * 4503599627370496 ≤ 2
  have S2 : √sn ≤ 67108864 * σ + 1 := Real.sqrt_le_iff.2 ⟨by positivity, by linarith⟩
  have S3 : 67108864 * σ - 1 ≤ √sn := Real.le_sqrt_of_sq_le (by linarith)
  have S4 := abs_le.1 (rt_ok sn (rt1 sn) (by linarith)); generalize rt2 sn (rt1 sn) = t at *
  --> t : ℕ;  S4 : -1 ≤ ↑t - √↑sn ∧ ↑t - √↑sn ≤ 1
  --> ⊢ |↑(ker t rn) / 1073741824 - softCoulomb (1 / √(σ ^ 2)) R| ≤ … ∧ …
  have t0 : (0:ℝ) < t := by linarith
  rw [Real.sqrt_sq σ0.le, show 0.03 / σ^2 = 0.03 * (1/σ)^2 by ring]
  --> ⊢ |↑(ker t rn) / 1073741824 - softCoulomb (1 / σ) R| ≤ 1e-5 * (1 / σ + 3e-2 * (1 / σ) ^ 2 + 1e-3) ∧ 0 ≤ softCoulomb (1 / σ) R ∧ softCoulomb (1 / σ) R ≤ 2 * (1 / σ + 3e-2 * (1 / σ) ^ 2 + 1e-3)
  have m1 : (67108864 / t : ℝ) ≤ 1.01 * (1/σ) := by rw [mul_one_div, div_le_div_iff₀ t0 σ0]; /-> ⊢ 67108864 * σ ≤ 1.01 * ↑t -/ linarith
  have m2 : |(67108864 / t : ℝ) - 1/σ| ≤ 1.01 * (1/σ) * (1/σ) * (2 / 67108864) := by
    rw [show (67108864 / t : ℝ) - 1/σ = 67108864 / t * (1/σ) * (σ - t / 67108864) by field_simp, abs_mul, abs_of_pos (by positivity)]
    --> ⊢ 67108864 / ↑t * (1 / σ) * |σ - ↑t / 67108864| ≤ 1.01 * (1 / σ) * (1 / σ) * (2 / 67108864)
    gcongr ?_ * _ * ?_; rw [abs_le]; /-> ⊢ -(2 / 67108864) ≤ σ - ↑t / 67108864 ∧ σ - ↑t / 67108864 ≤ 2 / 67108864 -/ constructor <;> linarith
  have i0 : 0 ≤ 1/σ := by positivity
  have k1 := abs_le.1 (ker_ok E4 rn t0)
  --> k1 : -(8e-6 * (67108864 / ↑t) + 1e-9) ≤ ↑(ker t rn) / 1073741824 - softCoulomb (67108864 / ↑t) (↑rn / 67108864) ∧ ↑(ker t rn) / 1073741824 - softCoulomb (67108864 / ↑t) (↑rn / 67108864) ≤ 8e-6 * (67108864 / ↑t) + 1e-9
  have k2 := abs_le.1 (sc_mu (67108864 / t) (1/σ) (rn / 67108864))
  --> k2 : -(2 * |67108864 / ↑t - 1 / σ|) ≤ softCoulomb (67108864 / ↑t) (↑rn / 67108864) - softCoulomb (1 / σ) (↑rn / 67108864) ∧ softCoulomb (67108864 / ↑t) (↑rn / 67108864) - softCoulomb (1 / σ) (↑rn / 67108864) ≤ 2 * |67108864 / ↑t - 1 / σ|
  have k3 := abs_le.1 (sc_r i0 (rn / 67108864) R)
  --> k3 : -(2 * ((1 / σ) ^ 2 * |↑rn / 67108864 - R|)) ≤ softCoulomb (1 / σ) (↑rn / 67108864) - softCoulomb (1 / σ) R ∧ softCoulomb (1 / σ) (↑rn / 67108864) - softCoulomb (1 / σ) R ≤ 2 * ((1 / σ) ^ 2 * |↑rn / 67108864 - R|)
  have k4 := mul_le_mul_of_nonneg_left R3 (sq_nonneg (1/σ))
  --> k4 : (1 / σ) ^ 2 * |↑rn / 67108864 - R| ≤ (1 / σ) ^ 2 * (5 / 67108864)
  have := sq_nonneg (1/σ); have k5 := sc_bd i0 R
  --> this : 0 ≤ (1 / σ) ^ 2;  k5 : 0 ≤ softCoulomb (1 / σ) R ∧ softCoulomb (1 / σ) R ≤ 2 * (1 / σ)
  rw [abs_le]; /-> ⊢ (-(1e-5 * (1 / σ + 3e-2 * (1 / σ) ^ 2 + 1e-3)) ≤ … ∧ ↑(ker t rn) / 1073741824 - softCoulomb (1 / σ) R ≤ …) ∧ … -/ refine ⟨⟨?_, ?_⟩, ?_, ?_⟩ <;> linarith
def uI (a b c d : ℕ) : ℝ := cou (fun x => Gf a x * Gf b x) (fun x => Gf c x * Gf d x)
def uJ (a b c d : ℕ) : ℝ := if uK a b = 0 ∨ uK c d = 0 then 0 else pQ a b * pQ c d * (uker a b c d / 1073741824)
theorem uI_ok (E4 : 0.9999999 ≤ erf 4) {a b c d} (p : uok a b) (q : uok c d) : |uI a b c d - uJ a b c d| ≤ 0.00001 * (uY a b * uY c d) := by
  obtain ⟨k1, k2, k3⟩ := uker_ok E4 p q
  --> k1 : |↑(uker a b c d) / 1073741824 - uOm a b c d| ≤ 1e-5 * uer (pS a b + pS c d)
  --> k2 : 0 ≤ uOm a b c d;  k3 : uOm a b c d ≤ 2 * uer (pS a b + pS c d)
  have s1 : 0 < pS a b := by linarith [p.2.1]
  have s2 : 0 < pS c d := by linarith [q.2.1]
  have m : uer (pS a b + pS c d) ≤ √(uer (pS a b)) * √(uer (pS c d)) := by
    rw [← Real.mul_self_sqrt (show 0 ≤ uer (pS a b + pS c d) by linarith)]; unfold uer; /-> ⊢ √(1 / √(pS a b + pS c d) + 3e-2 / (pS a b + pS c d) + 1e-3) * √(1 / √(pS a b + pS c d) + 3e-2 / (pS a b + pS c d) + 1e-3) ≤ √(1 / √(pS a b) + 3e-2 / pS a b + 1e-3) * √(1 / √(pS c d) + 3e-2 / pS c d + 1e-3) -/ gcongr <;> linarith
  rw [uY, uY, mul_mul_mul_comm, uI, cou4, ← uOm, uJ]
  --> ⊢ |pQ a b * (pQ c d * uOm a b c d) - if uK a b = 0 ∨ uK c d = 0 then 0 else pQ a b * pQ c d * (↑(uker a b c d) / 1073741824)| ≤ 1e-5 * (√(uer (pS a b)) * √(uer (pS c d)) * ((pQ a b + 2e-3) * (pQ c d + 2e-3)))
  generalize √(uer (pS a b)) * √(uer (pS c d)) = M at *
  --> M : ℝ;  m : uer (pS a b + pS c d) ≤ M  ⊢ … ≤ 1e-5 * (M * ((pQ a b + 2e-3) * (pQ c d + 2e-3)))
  have M0 : 0 ≤ M := by linarith
  have p0 := p.1; have q0 := q.1; have pq := mul_nonneg p0 q0
  --> p0 : 0 ≤ pQ a b;  q0 : 0 ≤ pQ c d;  pq : 0 ≤ pQ a b * pQ c d
  split_ifs with h
  --> h : uK a b = 0 ∨ uK c d = 0
  --> ⊢ |pQ a b * (pQ c d * uOm a b c d) - 0| ≤ 1e-5 * (M * ((pQ a b + 2e-3) * (pQ c d + 2e-3)))
  · replace h : pQ a b < 1e-8 ∨ pQ c d < 1e-8 := by
      refine h.imp ?_ ?_ <;> (unfold uK; split_ifs with z; exacts [fun _ => z, by simp])
    have : pQ a b * pQ c d ≤ 0.000005 * ((pQ a b + 0.002) * (pQ c d + 0.002)) := by rcases h with h | h <;> nlinarith
    rw [sub_zero, abs_of_nonneg (by positivity)]
    --> ⊢ pQ a b * (pQ c d * uOm a b c d) ≤ 1e-5 * (M * ((pQ a b + 2e-3) * (pQ c d + 2e-3)))
    linarith [mul_le_mul this (show uOm a b c d ≤ 2 * M by linarith) k2 (by positivity)]
  --> h : ¬(uK a b = 0 ∨ uK c d = 0)  ⊢ |pQ a b * (pQ c d * uOm a b c d) - …| ≤ …
  · rw [← mul_assoc, ← mul_sub, abs_mul, abs_of_nonneg pq, abs_sub_comm]
    --> ⊢ pQ a b * pQ c d * |↑(uker a b c d) / 1073741824 - uOm a b c d| ≤ …
    linarith [mul_le_mul_of_nonneg_left k1 pq, mul_le_mul_of_nonneg_left m pq, mul_nonneg M0 p0, mul_nonneg M0 q0]
theorem sum_tri' (n) (f : ℕ → ℕ → ℝ) (h : ∀ i < n, ∀ j < n, f i j = f j i) : ∑ i ∈ range n, ∑ j ∈ range n, f i j = ∑ i ∈ range n, ∑ j ∈ range (i+1), tw i j * f i j := by
  refine Eq.trans (sc fun i hi => sc fun j hj => ?_) ((sum_tri n (fun i j => (f i j + f j i)/2) fun i j => by ring).trans (sc fun i hi => sc fun j hj => ?_)) <;> rw [h i hi j (by omega)] <;> ring
def S4 (n : ℕ) (f : ℕ → ℕ → ℕ → ℕ → ℝ) : ℝ := ∑ a ∈ range n, ∑ c ∈ range n, ∑ b ∈ range n, ∑ d ∈ range n, f a b c d
theorem S4' (n f) : S4 n f = ∑ a ∈ range n, ∑ b ∈ range n, ∑ c ∈ range n, ∑ d ∈ range n, f a b c d := sc fun _ _ => sum_comm
theorem S4_tri (n) (f : ℕ → ℕ → ℕ → ℕ → ℝ) (h : ∀ a < n, ∀ b < n, ∀ c < n, ∀ d < n, f a b c d = f b a d c ∧ f a b c d = f c d a b) :
    S4 n f = ∑ a ∈ range n, ∑ c ∈ range (a+1), tw a c * ∑ b ∈ range (a+1), tw a b * ∑ d ∈ range (c+1), tw c d * ((f a b c d + f b a c d)/2) := by
  have e : S4 n f = S4 n fun a b c d => (f a b c d + f b a c d)/2 := by
    simp only [S4', ← sum_div, sum_add_distrib]; rw [sum_comm]; /-> ⊢ ∑ y ∈ range n, ∑ x ∈ range n, ∑ c ∈ range n, ∑ d ∈ range n, f x y c d = (∑ y ∈ range n, ∑ x ∈ range n, ∑ c ∈ range n, ∑ d ∈ range n, f x y c d + ∑ x ∈ range n, ∑ x_1 ∈ range n, ∑ x_2 ∈ range n, ∑ x_3 ∈ range n, f x_1 x x_2 x_3) / 2 -/ ring
  rw [← sum_tri', e, S4', sum_tri']
  --> ⊢ ∑ i ∈ range n, ∑ j ∈ range (i + 1), ↑(tw i j) * ∑ c ∈ range n, ∑ d ∈ range n, (f i j c d + f j i c d) / 2 = ∑ i ∈ range n, ∑ j ∈ range n, ∑ b ∈ range (i + 1), ↑(tw i b) * ∑ d ∈ range (j + 1), ↑(tw j d) * ((f i b j d + f b i j d) / 2)
  · refine sc fun a ha => ?_; rw [sum_comm]; refine sc fun b hb => ?_; rw [← mul_sum, sum_tri']
    --> a : ℕ;  ha : a < n;  b : ℕ;  hb : b < a + 1
    --> ⊢ ∀ i < n, ∀ j < n, (f a b i j + f b a i j) / 2 = (f a b j i + f b a j i) / 2
    intro c hc d hd; rw [(h a ha b (by omega) c hc d hd).1, (h a ha b (by omega) d hd c hc).1]; /-> c : ℕ;  hc : c < n;  d : ℕ;  hd : d < n  ⊢ (f b a d c + f b a c d) / 2 = (f b a c d + f b a d c) / 2 -/ ring
  --> ⊢ ∀ i < n, ∀ j < n, ∑ c ∈ range n, ∑ d ∈ range n, (f i j c d + f j i c d) / 2 = ∑ c ∈ range n, ∑ d ∈ range n, (f j i c d + f i j c d) / 2
  · intros; /-> a✝¹ : i✝ < n;  a✝ : j✝ < n  ⊢ ∑ c ∈ range n, ∑ d ∈ range n, (f i✝ j✝ c d + f j✝ i✝ c d) / 2 = ∑ c ∈ range n, ∑ d ∈ range n, (f j✝ i✝ c d + f i✝ j✝ c d) / 2 -/ simp only [add_comm]
  --> ⊢ ∀ i < n, ∀ j < n, ∑ b ∈ range (i + 1), ↑(tw i b) * ∑ d ∈ range (j + 1), ↑(tw j d) * ((f i b j d + f b i j d) / 2) = ∑ b ∈ range (j + 1), ↑(tw j b) * ∑ d ∈ range (i + 1), ↑(tw i d) * ((f j b i d + f b j i d) / 2)
  · intro a ha c hc; simp only [mul_sum]; rw [sum_comm]; refine sc fun d hd => sc fun b hb => ?_
    --> a : ℕ;  ha : a < n;  c : ℕ;  hc : c < n;  d : ℕ;  hd : d < c + 1;  b : ℕ;  hb : b < a + 1
    --> ⊢ ↑(tw a b) * (↑(tw c d) * ((f a b c d + f b a c d) / 2)) = ↑(tw c d) * (↑(tw a b) * ((f c d a b + f d c a b) / 2))
    rw [(h a ha b (by omega) c hc d (by omega)).2, (h b (by omega) a ha c hc d (by omega)).1, (h a ha b (by omega) d (by omega) c hc).2]; /-> ⊢ ↑(tw a b) * (↑(tw c d) * ((f c d a b + f d c a b) / 2)) = … -/ ring
theorem two_ok (F : Up.Facts) (PS : ∀ i < nu, ∀ j < nu, uP i j = uP j i) : S4 nu (fun a b c d => uI a b c d * (2 * (uP a b * uP c d) - ut * (uG a c * uG b d))) ≤ ut * (∑ a ∈ range nu, urow a) / 2147483648 + uErr := by
  obtain ⟨E4, ⟨t0, -, -, GS⟩, ok, -⟩ := F
  --> E4 : erf 4 ≥ 0.9999999;  t0 : 0 < ut;  GS : ∀ i < nu, ∀ j < nu, uG i j = uG j i
  --> ok : ∀ i < nu, ∀ j < nu, 0 ≤ pQ i j ∧ 1e-8 ≤ pS i j ∧ pS i j ≤ 1000 ∧ ∀ k < 3, |pP i j k| ≤ 16
  have e : uErr = S4 nu fun a b c d => 0.00001 * (2 * (uY a b * |uP a b| * (uY c d * |uP c d|)) + ut * (uY a b * |uG a c| * (uY c d * |uG b d|))) := by
    simp only [S4', ← mul_sum, sum_add_distrib, ← sum_mul, uErr, sq]; congr 3
    --> ⊢ ∑ b ∈ range nu, ∑ c ∈ range nu, (∑ a ∈ range nu, uY a b * |uG a c|) * ∑ d ∈ range nu, uY c d * |uG b d| = ∑ i ∈ range nu, ∑ i_1 ∈ range nu, ∑ i_2 ∈ range nu, uY i i_1 * |uG i i_2| * ∑ i ∈ range nu, uY i_2 i * |uG i_1 i|
    symm; rw [sum_comm]; refine sc fun b _ => ?_; rw [sum_comm]; /-> b : ℕ;  x✝ : b < nu  ⊢ ∑ y ∈ range nu, ∑ x ∈ range nu, uY x b * |uG x y| * ∑ i ∈ range nu, uY y i * |uG b i| = … -/ simp only [sum_mul]
  have s (f g) : S4 nu f - S4 nu g = S4 nu fun a b c d => f a b c d - g a b c d := by simp [S4]
  have YS (a b) : uY a b = uY b a := by simp only [uY, pS, pQ, pC, add_comm (ga a), mul_comm (ga a), mul_comm (gn a), sub_sq_comm (gp a _)]
  rw [← sub_le_iff_le_add, e, s, S4_tri]
  --> ⊢ ∑ a ∈ range nu, ∑ c ∈ range (a + 1), ↑(tw a c) * ∑ b ∈ range (a + 1), ↑(tw a b) * ∑ d ∈ range (c + 1), ↑(tw c d) * ((… - 1e-5 * (2 * (uY a b * |uP a b| * (uY c d * |uP c d|)) + ut * (uY a b * |uG a c| * (uY c d * |uG b d|))) + (uI b a c d * (2 * (uP b a * uP c d) - ut * (uG b c * uG a d)) - 1e-5 * (2 * (uY b a * |uP b a| * (uY c d * |uP c d|)) + ut * (uY b a * |uG b c| * (uY c d * |uG a d|))))) / 2) ≤ …
  · rw [mul_div_right_comm, mul_sum]; refine sle fun a ha => ?_
    --> a : ℕ;  ha : a < nu  ⊢ … ≤ ut / 2147483648 * urow a
    rw [urow, mul_sum]; refine sle fun c hc => ?_
    --> c : ℕ;  hc : c < a + 1
    --> ⊢ … ≤ ut / 2147483648 * (↑(tw a c) * ∑ b ∈ range (a + 1), if uK a b = 0 then 0 else ↑(tw a b) * uQ a b * uin a b c)
    rw [mul_left_comm (ut / _)]; refine mul_le_mul_of_nonneg_left ?_ (Nat.cast_nonneg _)
    --> ⊢ … ≤ ut / 2147483648 * …
    rw [mul_sum]; refine sle fun b hb => ?_
    --> b : ℕ;  hb : b < a + 1  ⊢ … ≤ ut / 2147483648 * …
    refine le_trans (b := tw a b * ∑ d ∈ range (c+1), tw c d * (uJ a b c d * (2 * (uP a b * uP c d) - ut / 2 * (uG a c * uG b d + uG b c * uG a d)))) ?_ (le_of_eq ?_)
    --> ⊢ … ≤ ↑(tw a b) * ∑ d ∈ range (c + 1), ↑(tw c d) * (uJ a b c d * (2 * (uP a b * uP c d) - ut / 2 * (uG a c * uG b d + uG b c * uG a d)))
    · refine mul_le_mul_of_nonneg_left (sle fun d hd => mul_le_mul_of_nonneg_left ?_ (Nat.cast_nonneg _)) (Nat.cast_nonneg _)
      --> d : ℕ;  hd : d < c + 1  ⊢ … / 2 ≤ uJ a b c d * …
      have k (x y : ℝ) : |(uI a b c d - uJ a b c d) * (x * y)| ≤ 0.00001 * (uY a b * uY c d) * (|x| * |y|) := by
        rw [abs_mul, abs_mul]; gcongr; /-> ⊢ |uI a b c d - uJ a b c d| ≤ 1e-5 * (uY a b * uY c d) -/ exact uI_ok E4 (ok a ha b (by omega)) (ok c (by omega) d (by omega))
      rw [YS b a, PS b (by omega) a ha, show uI b a c d = uI a b c d by simp only [uI, mul_comm]]
      --> ⊢ (… + (uI a b c d * (2 * (uP a b * uP c d) - ut * (uG b c * uG a d)) - 1e-5 * (2 * (uY a b * |uP a b| * (uY c d * |uP c d|)) + ut * (uY a b * |uG b c| * (uY c d * |uG a d|))))) / 2 ≤ …
      linarith [(abs_le.1 (k (uP a b) (uP c d))).2, mul_le_mul_of_nonneg_left (abs_le.1 (k (uG a c) (uG b d))).1 t0.le, mul_le_mul_of_nonneg_left (abs_le.1 (k (uG b c) (uG a d))).1 t0.le]
    --> ⊢ ↑(tw a b) * ∑ d ∈ range (c + 1), ↑(tw c d) * (uJ a b c d * (2 * (uP a b * uP c d) - ut / 2 * (uG a c * uG b d + uG b c * uG a d))) = …
    · split_ifs with h
      --> h : uK a b = 0  ⊢ … = ut / 2147483648 * 0
      · simp [uJ, h]
      --> h : ¬uK a b = 0  ⊢ … = ut / 2147483648 * (↑(tw a b) * uQ a b * uin a b c)
      simp only [uin, mul_sum, uJ, h, false_or, uQ]; refine sc fun d _ => ?_; split_ifs
      --> d : ℕ;  x✝ : d < c + 1;  h✝ : uK c d = 0
      --> ⊢ ↑(tw a b) * (↑(tw c d) * (0 * …)) = ut / 2147483648 * (↑(tw a b) * pQ a b * 0)
      · simp
      --> d : ℕ;  x✝ : d < c + 1;  h✝ : ¬uK c d = 0
      --> ⊢ ↑(tw a b) * (↑(tw c d) * (pQ a b * pQ c d * (↑(uker a b c d) / 1073741824) * …)) = ut / 2147483648 * (↑(tw a b) * pQ a b * (↑(tw c d * uker a b c d) * pQ c d * (4 * uP a b / ut * uP c d - uG a c * uG b d - uG b c * uG a d)))
      push_cast; field_simp; /-> ⊢ ↑(tw a b) * ↑(tw c d) * pQ a b * pQ c d * ↑(uker a b c d) * (2 ^ 2 * uP a b * uP c d - ut * (uG a c * uG b d + uG b c * uG a d)) * 2147483648 = ↑(tw a b) * ↑(tw c d) * pQ a b * pQ c d * ↑(uker a b c d) * 1073741824 * 2 * (uP a b * uP c d * 4 - ut * uG a c * uG b d - ut * uG b c * uG a d) -/ ring
  · intro a ha b hb c hc d hd; constructor
    --> a : ℕ;  ha : a < nu;  b : ℕ;  hb : b < nu;  c : ℕ;  hc : c < nu;  d : ℕ;  hd : d < nu
    --> ⊢ … - 1e-5 * (2 * (uY a b * |uP a b| * (uY c d * |uP c d|)) + ut * (uY a b * |uG a c| * (uY c d * |uG b d|))) = uI b a d c * (2 * (uP b a * uP d c) - ut * (uG b d * uG a c)) - 1e-5 * (2 * (uY b a * |uP b a| * (uY d c * |uP d c|)) + ut * (uY b a * |uG b d| * (uY d c * |uG a c|)))
    · rw [YS b a, YS d c, PS b hb a ha, PS d hd c hc, show uI b a d c = uI a b c d by simp only [uI, mul_comm]]; /-> ⊢ … = uI a b c d * (2 * (uP a b * uP c d) - ut * (uG b d * uG a c)) - 1e-5 * (2 * (uY a b * |uP a b| * (uY c d * |uP c d|)) + ut * (uY a b * |uG b d| * (uY c d * |uG a c|))) -/ ring
    --> a : ℕ;  ha : a < nu;  b : ℕ;  hb : b < nu;  c : ℕ;  hc : c < nu;  d : ℕ;  hd : d < nu
    --> ⊢ … - 1e-5 * (2 * (uY a b * |uP a b| * (uY c d * |uP c d|)) + ut * (uY a b * |uG a c| * (uY c d * |uG b d|))) = uI c d a b * (2 * (uP c d * uP a b) - ut * (uG c a * uG d b)) - 1e-5 * (2 * (uY c d * |uP c d| * (uY a b * |uP a b|)) + ut * (uY c d * |uG c a| * (uY a b * |uG d b|)))
    · rw [GS c hc a ha, GS d hd b hb, show uI c d a b = uI a b c d from bcou.symm (by fun_prop) (by fun_prop)]; /-> ⊢ … = uI a b c d * (2 * (uP c d * uP a b) - ut * (uG a c * uG b d)) - 1e-5 * (… + ut * (uY c d * |uG a c| * (uY a b * |uG b d|))) -/ ring
end
end

-- Module St
def St.Facts : Prop :=
  (Numerics.psd (Numerics.«nB») fun «k» «l» : ℕ => ((if («k» = «l») then ((1 : ℝ)) else ((0 : ℝ))) - (∑ «i» ∈ Finset.range (Numerics.«nB»), ((Numerics.«Zq» «k» «i») * (Numerics.«QZ» «i» «l»))))) ∧
  (((0 : ℝ) < (Numerics.«cb» (2 : ℕ))) ∧ (Numerics.psd (Numerics.«nP») fun «i» … (the rest restates the numerics in Lean)
section
noncomputable section
open QM Numerics Finset
def ch (i : ℕ) : Fn := Gf (oB+i)
@[fun_prop] theorem tch (i) : Trial (ch i) := tG _
def bl (c : ℕ → ℝ) : Fn := lc nB ch c
@[fun_prop] theorem tbl (c) : Trial (bl c) := trial_lc tch _ _
def Nn (f g : Fn) : ℝ := cou f g / (2 * Real.pi)
theorem bN : Bil Nn := by convert bcou.plus bcou (1/(2*Real.pi)) 0 using 1; ext f g; simp only [Nn]; /-> f g : Space → ℝ  ⊢ cou f g / (2 * Real.pi) = 1 / (2 * Real.pi) * cou f g + 0 * cou f g -/ ring
def Pt (k : ℕ) (f : Fn) : ℝ := ∑ i ∈ range nB, Zq k i * (ip (ch i) f + kap * Nn (ch i) f)
def NQ (f g : Fn) : ℝ := Nn f g - ∑ k ∈ range nB, Pt k f * Pt k g
theorem Bil.bl {B} (b : Bil B) (c) {f} (h : Trial f) : B (bl c) f = ∑ i ∈ range nB, c i * B (ch i) f := b.sum (range nB) c tch h
theorem Bil.add' {B} (b : Bil B) {f g h : Fn} (hf : Trial f) (hg : Trial g) (hh : Trial h) : B h (fun x => f x + g x) = B h f + B h g := by
  rw [b.symm hh (hf.add hg), b.add hf hg hh, b.symm hf hh, b.symm hg hh]
theorem ip_sm (g f : Fn) (c : ℝ) : ip g (fun x => c * f x) = c * ip g f := by simp only [ip, mul_left_comm _ c, integral_const_mul]
theorem bNQ : Bil NQ := by
  convert bN.plus (brank nB Pt (fun k f g hf hg => ?_) fun k c f => ?_) 1 (-1) using 1
  --> ⊢ NQ = fun f g => 1 * Nn f g + -1 * ∑ k ∈ range nB, Pt k f * Pt k g
  · ext f g; simp only [NQ]; /-> f g : Space → ℝ  ⊢ Nn f g - ∑ k ∈ range nB, Pt k f * Pt k g = 1 * Nn f g + -1 * ∑ k ∈ range nB, Pt k f * Pt k g -/ ring
  --> k : ℕ;  f g : Space → ℝ;  hf : Trial f;  hg : Trial g  ⊢ (Pt k fun x => f x + g x) = Pt k f + Pt k g
  · simp only [Pt, bip.add' hf hg (tch _), bN.add' hf hg (tch _), ← sum_add_distrib]; /-> ⊢ ∑ x ∈ range nB, Zq k x * (ip (ch x) f + ip (ch x) g + kap * (Nn (ch x) f + Nn (ch x) g)) = ∑ x ∈ range nB, (Zq k x * (ip (ch x) f + kap * Nn (ch x) f) + Zq k x * (ip (ch x) g + kap * Nn (ch x) g)) -/ exact sc fun _ _ => by ring
  --> k : ℕ;  c : ℝ;  f : Space → ℝ  ⊢ (Pt k fun x => c * f x) = c * Pt k f
  · simp only [Pt, mul_sum, ip_sm]; refine sc fun _ _ => ?_
    --> x✝ : x✝¹ < nB
    --> ⊢ Zq k x✝¹ * (c * ip (ch x✝¹) f + kap * Nn (ch x✝¹) fun x => c * f x) = c * (Zq k x✝¹ * (ip (ch x✝¹) f + kap * Nn (ch x✝¹) f))
    simp only [Nn, cou, mul_left_comm (ch _ _) c, mul_div_assoc c, integral_const_mul]; /-> ⊢ Zq k x✝¹ * (c * ip (ch x✝¹) f + kap * (c * ((∫ (a : Space) (a_1 : Space), ch x✝¹ a * f a_1 / ‖a - a_1‖) / (2 * Real.pi)))) = c * (Zq k x✝¹ * (ip (ch x✝¹) f + kap * ((∫ (x : Space) (y : Space), ch x✝¹ x * f y / ‖x - y‖) / (2 * Real.pi)))) -/ ring
def mv (m : ℕ) (C : ℕ → ℕ → ℝ) (x : ℕ → ℝ) (i : ℕ) : ℝ := ∑ k ∈ range m, x k * C k i
theorem mv_dot (n m C x) (v : ℕ → ℝ) : ∑ i ∈ range n, mv m C x i * v i = ∑ k ∈ range m, x k * ∑ i ∈ range n, C k i * v i := by
  simp only [mv, sum_mul, mul_sum, mul_assoc]; exact sum_comm
theorem quad_mv (n m A C x) : quad m (fun k l => ∑ i ∈ range n, C k i * ∑ j ∈ range n, A i j * C l j) x = quad n A (mv m C x) := by
  unfold mv; rw [quad_conj]; /-> ⊢ … = ∑ a ∈ range m, ∑ b ∈ range m, (x a * ∑ i ∈ range n, ∑ j ∈ range n, C a i * A i j * C b j) * x b -/ simp only [quad, mul_sum, mul_assoc]
theorem quad_dg (n) (d x : ℕ → ℝ) : quad n (fun i j => if i = j then d i else 0) x = ∑ i ∈ range n, d i * x i ^ 2 := sc fun i hi => by simp [hi]; ring
theorem quad_gr (n m) (P : ℕ → ℕ → ℝ) (x) : quad n (fun k l => ∑ t ∈ range m, P t k * P t l) x = ∑ t ∈ range m, (∑ k ∈ range n, x k * P t k)^2 := by
  rw [quad_sum]; refine sc fun t _ => ?_; rw [sq, sum_mul_sum]; exact sc fun _ _ => sc fun _ _ => by ring
theorem NgE (i j) : Nn (Gf i) (Gf j) = Ng i j := congrArg (· / _) (cou_gs (ga_pos i) (ga_pos j) ..)
theorem eS (i j) : ip (ch i) (ch j) = bS i j := ipG _ _
theorem eT (i j) : kin (ch i) (ch j) = bT i j := kinG _ _
theorem eN (i j) : Nn (ch i) (ch j) = Ncc i j := NgE _ _
theorem Bil.qb {B} (b : Bil B) (c) : B (_root_.bl c) (_root_.bl c) = quad nB (fun i j => B (ch i) (ch j)) c := b.qd tch _ _
theorem eU (o n i j) : wp (GS o n) (ch i) (ch j) = bU o n i j := by
  unfold GS lc; simp only [one_mul, Gf]; rw [wp_sum _ _ (fun k => (trial_gs (ga_pos _) _).weight) (tch _) (tch _)]
  --> ⊢ ∑ i_1 ∈ range n, gn (o + i_1) * wp (gs (ga (o + i_1)) (vc (gp (o + i_1)))) (ch i) (ch j) = bU o n i j
  exact sc fun k _ => congrArg _ (tri0_eq _ _ (ga_pos _).le _)
def uc (i : ℕ) (x : Space) : ℝ := GS oU nU1 x * ch i x
theorem tuc (i) : Trial (uc i) := by unfold uc; /-> ⊢ Trial fun x => GS oU nU1 x * ch i x -/ fun_prop
theorem uc_eq (i) : uc i = fun x => ∑ k ∈ range nU1, 1 * (Gf (oU+k) x * Gf (oB+i) x) := by ext; /-> x✝ : Space  ⊢ uc i x✝ = ∑ k ∈ range nU1, 1 * (Gf (oU + k) x✝ * Gf (oB + i) x✝) -/ simp [uc, GS, lc, sum_mul, ch]
theorem eNcu (i j) : Nn (ch i) (uc j) = Ncu i j := by
  refine congrArg (· / _) ?_
  --> ⊢ cou (ch i) (uc j) = ∑ l ∈ range nU1, gn (oB + i) * vol (ga (oB + i)) * (vQ j l * Om (1 / ga (oB + i) + vS j l) (∑ t ∈ range 3, (gp (oB + i) t - vP j l t) ^ 2))
  rw [bcou.symm (tch i) (tuc j), uc_eq, bcou.sum _ _ (fun _ => by fun_prop) (tch i)]; refine sc fun k _ => ?_
  --> k : ℕ;  x✝ : k < nU1
  --> ⊢ 1 * cou (fun x => Gf (oU + k) x * Gf (oB + j) x) (ch i) = gn (oB + i) * vol (ga (oB + i)) * (vQ j k * Om (1 / ga (oB + i) + vS j k) (∑ t ∈ range 3, (gp (oB + i) t - vP j k t) ^ 2))
  rw [one_mul, bcou.symm (by fun_prop) (tch i)]; simp only [Gmul]; /-> ⊢ (cou (ch i) fun x => pC (oU + k) (oB + j) * gs (ga (oU + k) + ga (oB + j)) (vc (pP (oU + k) (oB + j))) x) = … -/ exact cou_gs (ga_pos _) (gab _ _) ..
theorem ePu (j k) : Pt k (uc j) = Pu j k := by
  simp only [Pt, Pu, eNcu, bU1, ← eU]; /-> ⊢ ∑ x ∈ range nB, Zq k x * (ip (ch x) (uc j) + kap * Ncu x j) = ∑ x ∈ range nB, Zq k x * (wp (GS oU nU1) (ch x) (ch j) + kap * Ncu x j) -/ simp only [ip, wp, uc, mul_left_comm]
theorem ePc (j k) : Pt k (ch j) = Pc j k := by simp only [Pt, Pc, eN, eS]
theorem eNuu {i j} (h : j ≤ i) : |Nn (uc i) (uc j) - Nuu i j| ≤ nU1 * (nU1 * tiny) := by
  rw [Nuu, if_neg (by omega), Nn, ← sub_div, abs_div]
  --> ⊢ |cou (uc i) (uc j) - ∑ k ∈ range nU1, ∑ l ∈ range nU1, if vX i k * vX j l < tiny then 0 else vQ i k * (vQ j l * Om (vS i k + vS j l) (∑ t ∈ range 3, (vP i k t - vP j l t) ^ 2))| / |2 * Real.pi| ≤ ↑nU1 * (↑nU1 * tiny)
  refine (div_le_self (abs_nonneg _) (le_trans (by linarith [Real.pi_gt_three]) (le_abs_self _))).trans ?_
  --> ⊢ … ≤ ↑nU1 * (↑nU1 * tiny)
  rw [uc_eq, uc_eq, bcou.sum2 _ _ _ _ (fun _ => by fun_prop) fun _ => by fun_prop]
  --> ⊢ |∑ i_1 ∈ range nU1, ∑ j_1 ∈ range nU1, (1 * cou (fun x => Gf (oU + i_1) x * Gf (oB + i) x) fun x => Gf (oU + j_1) x * Gf (oB + j) x) * 1 - …| ≤ ↑nU1 * (↑nU1 * tiny)
  refine (sabs fun k _ => sabs (e := fun _ => tiny) fun l _ => ?_).trans (by simp)
  --> k : ℕ;  x✝¹ : k < nU1;  l : ℕ;  x✝ : l < nU1
  --> ⊢ |(1 * cou (fun x => Gf (oU + k) x * Gf (oB + i) x) fun x => Gf (oU + l) x * Gf (oB + j) x) * 1 - …| ≤ tiny
  rw [one_mul, mul_one, cou4]; split_ifs with z
  swap
  --> z : ¬vX i k * vX j l < tiny
  --> ⊢ |pQ (oU + k) (oB + i) * (pQ (oU + l) (oB + j) * Om (pS (oU + k) (oB + i) + pS (oU + l) (oB + j)) (∑ t ∈ range 3, (pP (oU + k) (oB + i) t - pP (oU + l) (oB + j) t) ^ 2)) - …| ≤ tiny
  · simp [vQ, vS, vP, tiny]; /-> ⊢ 0 ≤ 5e-14 -/ norm_num
  --> z : vX i k * vX j l < tiny
  --> ⊢ |pQ (oU + k) (oB + i) * (pQ (oU + l) (oB + j) * Om (pS (oU + k) (oB + i) + pS (oU + l) (oB + j)) (∑ t ∈ range 3, (pP (oU + k) (oB + i) t - pP (oU + l) (oB + j) t) ^ 2)) - 0| ≤ tiny
  refine le_trans ?_ z.le
  --> ⊢ … ≤ vX i k * vX j l
  have p (i j) : 0 < pS i j := one_div_pos.2 (gab i j)
  have a := p (oU+k) (oB+i); have b := p (oU+l) (oB+j)
  --> a : 0 < pS (oU + k) (oB + i);  b : 0 < pS (oU + l) (oB + j)
  rw [← vsq, Om_eq (by positivity) (norm_nonneg _), vX, vX, mul_mul_mul_comm]; simp only [Nat.cast_zero, sub_zero, abs_mul, vQ, vS]; rw [← mul_assoc]
  --> ⊢ |pQ (oU + k) (oB + i)| * |pQ (oU + l) (oB + j)| * |softCoulomb (1 / √…) ‖vc (pP (oU + k) (oB + i)) - vc (pP (oU + l) (oB + j))‖| ≤ |pQ (oU + k) (oB + i)| * |pQ (oU + l) (oB + j)| * (√(2 * (1 / √(pS (oU + k) (oB + i)))) * √(2 * (1 / √(pS (oU + l) (oB + j)))))
  have s := sc_bd (m := 1/√(pS (oU+k) (oB+i) + pS (oU+l) (oB+j))) (by positivity)
  --> s : ∀ (r : ℝ), 0 ≤ softCoulomb (1 / √(pS (oU + k) (oB + i) + pS (oU + l) (oB + j))) r ∧ softCoulomb (1 / √(pS (oU + k) (oB + i) + pS (oU + l) (oB + j))) r ≤ 2 * (1 / √(pS (oU + k) (oB + i) + pS (oU + l) (oB + j)))
  gcongr _ * ?_; rw [abs_of_nonneg (s _).1]; refine (s _).2.trans ((Real.mul_self_sqrt (by positivity)).ge.trans ?_); /-> ⊢ √(2 * …) * √(2 * (1 / √(pS (oU + k) (oB + i) + pS (oU + l) (oB + j)))) ≤ … * … -/ gcongr <;> linarith
def inQ (η : Fn) : Prop := Trial η ∧ ∀ c, kin (bl c) η = -kap * ip (bl c) η
theorem NQ_ok (F : St.Facts) {η ρ : Fn} (h : inQ η) (hρ : Trial ρ) {γ : ℝ} (g : 0 < γ) : 2 * ip ρ η ≤ γ * kin η η + 1/γ * NQ ρ ρ := by
  have k (ρ) (hρ : Trial ρ) : 2 * ip ρ η ≤ kin η η + NQ ρ ρ := by
    set c := mv nB Zq (Pt · ρ) with hc
    have t := tbl c; have e := h.1
    --> t : Trial (bl c);  e : Trial η
    have p := poisson (hρ.add (t.const_mul (-kap))) (t.add e)
    --> p : (2 * ip (fun x => ρ x + -kap * bl c x) fun x => bl c x + η x) ≤ (kin (fun x => bl c x + η x) fun x => bl c x + η x) + (cou (fun x => ρ x + -kap * bl c x) fun x => ρ x + -kap * bl c x) / (2 * Real.pi)
    rw [← Nn, bN.sqc hρ t, bkin.sq t e, bip.add hρ (t.const_mul _) (t.add e), bip.smul, bip.add' t e hρ, bip.add' t e t, h.2, bip.symm hρ t, bN.symm hρ t] at p
    --> p : 2 * (ip (bl c) ρ + ip ρ η + -kap * (ip (bl c) (bl c) + ip (bl c) η)) ≤ kin (bl c) (bl c) + 2 * (-kap * ip (bl c) η) + kin η η + (Nn ρ ρ + 2 * -kap * Nn (bl c) ρ + (-kap) ^ 2 * Nn (bl c) (bl c))
    have q := quad_le F.1 (Pt · ρ)
    --> q : (quad nB (fun i j => ∑ i_1 ∈ range nB, Zq i i_1 * QZ i_1 j) fun x => Pt x ρ) ≤ quad nB (fun i j => if i = j then 1 else 0) fun x => Pt x ρ
    simp only [QZ, Nat.cast_zero, Nat.cast_one] at q; rw [quad_mv, quad_dg, ← hc] at q
    --> q : quad nB (fun i j => bT i j + 2 * kap * bS i j + kap ^ 2 * Ncc i j) c ≤ ∑ i ∈ range nB, 1 * Pt i ρ ^ 2
    simp only [quad_add, quad_mul, ← eS, ← eT, ← eN, ← bip.qb, ← bkin.qb, ← bN.qb, one_mul] at q
    --> q : kin (bl c) (bl c) + 2 * kap * ip (bl c) (bl c) + kap ^ 2 * Nn (bl c) (bl c) ≤ ∑ x ∈ range nB, Pt x ρ ^ 2
    have r : ip (bl c) ρ + kap * Nn (bl c) ρ = ∑ k ∈ range nB, Pt k ρ ^ 2 := by
      simp only [sq]; refine Eq.trans ?_ (mv_dot _ _ Zq _ _)
      --> ⊢ ip (bl c) ρ + kap * Nn (bl c) ρ = ∑ i ∈ range nB, mv nB Zq (fun x => Pt x ρ) i * (ip (ch i) ρ + kap * Nn (ch i) ρ)
      rw [bip.bl _ hρ, bN.bl _ hρ, mul_sum, ← sum_add_distrib]; /-> ⊢ ∑ x ∈ range nB, (c x * ip (ch x) ρ + kap * (c x * Nn (ch x) ρ)) = … -/ exact sc fun _ _ => by rw [← hc]; /-> x✝¹ : ℕ;  x✝ : x✝¹ < nB  ⊢ c x✝¹ * ip (ch x✝¹) ρ + kap * (c x✝¹ * Nn (ch x✝¹) ρ) = c x✝¹ * (ip (ch x✝¹) ρ + kap * Nn (ch x✝¹) ρ) -/ ring
    have a1 := bip.qb c; have a2 := bkin.qb c; have a3 := bN.qb c
    --> a1 : ip (bl c) (bl c) = quad nB (fun i j => ip (ch i) (ch j)) c
    --> a2 : kin (bl c) (bl c) = quad nB (fun i j => kin (ch i) (ch j)) c
    --> a3 : Nn (bl c) (bl c) = quad nB (fun i j => Nn (ch i) (ch j)) c
    simp only [eS, eT, eN] at a1 a2 a3; simp only [a1, a2, a3] at p q
    --> a1 : ip (bl c) (bl c) = quad nB (fun i j => bS i j) c
    --> a2 : kin (bl c) (bl c) = quad nB (fun i j => bT i j) c
    --> a3 : Nn (bl c) (bl c) = quad nB (fun i j => Ncc i j) c
    --> p : 2 * (ip (bl c) ρ + ip ρ η + -kap * (quad nB (fun i j => bS i j) c + ip (bl c) η)) ≤ quad nB (fun i j => bT i j) c + 2 * (-kap * ip (bl c) η) + kin η η + (Nn ρ ρ + 2 * -kap * Nn (bl c) ρ + (-kap) ^ 2 * quad nB (fun i j => Ncc i j) c)
    --> q : quad nB (fun i j => bT i j) c + 2 * kap * quad nB (fun i j => bS i j) c + kap ^ 2 * quad nB (fun i j => Ncc i j) c ≤ ∑ x ∈ range nB, Pt x ρ ^ 2
    simp only [NQ, ← sq]; /-> ⊢ 2 * ip ρ η ≤ kin η η + (Nn ρ ρ - ∑ x ∈ range nB, Pt x ρ ^ 2) -/ linarith
  have := mul_le_mul_of_nonneg_left (k _ (hρ.const_mul (1/γ))) g.le
  --> this : γ * (2 * ip (fun x => 1 / γ * ρ x) η) ≤ γ * (kin η η + NQ (fun x => 1 / γ * ρ x) fun x => 1 / γ * ρ x)
  rw [bip.smul, bNQ.smul, bNQ.smul' hρ hρ] at this
  --> this : γ * (2 * (1 / γ * ip ρ η)) ≤ γ * (kin η η + 1 / γ * (1 / γ * NQ ρ ρ))
  refine le_trans (le_of_eq ?_) (this.trans_eq ?_) <;> field_simp
theorem psd_tri {n} {A : ℕ → ℕ → ℝ} (s : ∀ i j, A i j = A j i) (h : psd n fun i j => if i < j then 0 else tw i j * A i j) : psd n A := by
  intro x; rw [sum_tri _ _ fun i j => by rw [s]; ring]; refine (h x).trans_eq (sc fun i hi => ?_)
  --> x : ℕ → ℝ;  i : ℕ;  hi : i < n
  --> ⊢ ∑ j ∈ range n, x i * (fun i j => if i < j then 0 else ↑(tw i j) * A i j) i j * x j = ∑ j ∈ range (i + 1), ↑(tw i j) * (x i * A i j * x j)
  rw [← sum_subset (range_mono (show i+1 ≤ n from hi)) fun j _ hj => by simp at hj; /-> j : ℕ;  x✝ : j ∈ range n;  hj : i < j  ⊢ x i * (fun i j => if i < j then 0 else ↑(tw i j) * A i j) i j * x j = 0 -/ simp [hj]]
  --> ⊢ ∑ x_1 ∈ range (i + 1), x i * … i x_1 * x x_1 = …
  exact sc fun j hj => by dsimp only; rw [if_neg (by omega)]; /-> j : ℕ;  hj : j < i + 1  ⊢ x i * (↑(tw i j) * A i j) * x j = ↑(tw i j) * (x i * A i j * x j) -/ ring
theorem crudeQ (C : Cr.Facts) (F : St.Facts) {η : Fn} (h : inQ η) : wp (GS oU nU1) η η + 2 * wp (GS (oU+nU1) nU2) η η ≤ cb 0 * ip η η + (cb 1 + cb 2) * kin η η := by
  obtain ⟨g, p⟩ := F.2.1
  --> g : 0 < cb 2
  --> p : psd nP fun i j => if i < j then 0 else ↑(tw i j) * ((if i = j then cb 2 * (gn (oP + i) * vol (ga (oP + i))) else 0) - (Ng (oP + i) (oP + j) - ∑ k ∈ range nB, Pg i k * Pg j k))
  have e (i j) : Ng (oP+i) (oP+j) - ∑ k ∈ range nB, Pg i k * Pg j k = NQ (Gf (oP+i)) (Gf (oP+j)) := by simp only [NQ, Pt, ch, NgE, ipG, Pg, Pg0]
  simp only [e, Nat.cast_zero] at p
  --> p : psd nP fun i j => if i < j then 0 else ↑(tw i j) * (… - NQ (Gf (oP + i)) (Gf (oP + j)))
  let z j := ip (Gf (oP+j)) η / (gn (oP+j) * vol (ga (oP+j)))
  have q := quad_le (psd_tri (fun i j => by rw [bNQ.symm (tG _) (tG _)]; by_cases h : i = j; rw [h]; rw [if_neg h, if_neg (Ne.symm h)]) p) z
  --> q : quad nP (fun i j => NQ (Gf (oP + i)) (Gf (oP + j))) z ≤ quad nP (fun i j => if i = j then cb 2 * (gn (oP + i) * vol (ga (oP + i))) else 0) z
  have n := NQ_ok F h (trial_lc (fun j => tG (oP+j)) nP z) g
  --> n : 2 * ip (lc nP (fun j => Gf (oP + j)) z) η ≤ cb 2 * kin η η + 1 / cb 2 * NQ (lc nP (fun j => Gf (oP + j)) z) (lc nP (fun j => Gf (oP + j)) z)
  rw [quad_dg] at q; rw [bNQ.qd fun _ => tG _] at n; unfold lc at n; rw [bip.sum _ _ (fun _ => tG _) h.1] at n
  --> q : … ≤ ∑ i ∈ range nP, … * z i ^ 2
  --> n : 2 * ∑ i ∈ range nP, z i * ip (Gf (oP + i)) η ≤ cb 2 * kin η η + 1 / cb 2 * quad nP (fun i j => NQ (Gf (oP + i)) (Gf (oP + j))) z
  have c := crude C h.1; rw [← oP, sc (g := fun j => z j * ip (Gf (oP+j)) η) fun j _ => by simp only [z]; ring] at c
  --> c : wp (GS oU nU1) η η + 2 * wp (GS (oU + nU1) nU2) η η ≤ cb 0 * ip η η + cb 1 * kin η η + ∑ i ∈ range nP, z i * ip (Gf (oP + i)) η
  rw [sc (g := fun j => cb 2 * (z j * ip (Gf (oP+j)) η)) fun j _ => by simp only [z]; generalize gn _ * _ = v; by_cases h : v = 0; simp [h]; field_simp, ← mul_sum, ← div_le_iff₀' g, ← one_div_mul_eq_div] at q
  --> q : 1 / cb 2 * quad nP (fun i j => NQ (Gf (oP + i)) (Gf (oP + j))) z ≤ ∑ i ∈ range nP, z i * ip (Gf (oP + i)) η
  linarith
def Lam (f g : Fn) : ℝ := ∑ t ∈ range nTh, ip (bl (Th t)) f * ip (bl (Th t)) g
theorem bLam : Bil Lam := brank _ _ (fun _ _ _ f g => bip.add' f g (tbl _)) fun _ _ _ => ip_sm ..
def Hq (f g : Fn) : ℝ := 1 * (a0 * kin f g + 1 * Lam f g) + -1 * (1 * wp (GS oU nU1) f g + 1 * wp (GS (oU+nU1) nU2) f g)
theorem bHq : Bil Hq := (bkin.plus bLam _ _).plus ((bwp (tGS _ _).weight).plus (bwp (tGS _ _).weight) _ _) _ _
theorem step1 (C : Cr.Facts) (F : St.Facts) {c} (hc : c < nCl) {u : Fn} (hu : Trial u) : ∃ v ξ, Trial ξ ∧ (∀ x, bl (mv (cR c) (cZ c) v) x + ξ x = u x) ∧ cAl c * kin ξ ξ + cEr c * ip ξ ξ + ∑ t ∈ range (cR c), v t ^ 2 ≤ Hq u u + cE c * ip u u := by
  obtain ⟨g, ce, p⟩ := F.2.2.1 c hc
  --> g : 0 < cGa c;  ce : cEr c + cb 0 ≤ cE c
  --> p : psd nB fun k l => a0 * bT k l + cE c * bS k l - bU1 k l - 2 * bU2 k l + ∑ t ∈ range nTh, ThS t k * ThS t l - ∑ t ∈ range (cR c), cM c t k * cM c t l - ∑ i ∈ range nB, cY c k i * cKY c l i - 1 / cGa c * (Quu k l - 2 * ∑ i ∈ range nB, cL c k i * Qcu i l + ∑ i ∈ range nB, cL c k i * cQL c l i)
  obtain ⟨b, η, e, rfl, o⟩ := (bkin.plus bip 1 kap).proj (fun f h => by have := kin_nn h; have := ip_nn f; have := F.2.2.2.1; positivity) tch nB u hu
  --> b : ℕ → ℝ;  η : Space → ℝ;  e : Trial η;  o : ∀ i < nB, 1 * kin η (ch i) + kap * ip η (ch i) = 0
  --> hu : Trial fun x => lc nB ch b x + η x
  --> ⊢ ∃ v ξ, Trial ξ ∧ (∀ (x : Space), bl (mv (cR c) (cZ c) v) x + ξ x = (fun x => lc nB ch b x + η x) x) ∧ … ≤ (Hq (fun x => lc nB ch b x + η x) fun x => lc nB ch b x + η x) + cE c * ip (fun x => lc nB ch b x + η x) fun x => lc nB ch b x + η x
  rw [← bl]
  --> ⊢ ∃ v ξ, Trial ξ ∧ (∀ (x : Space), bl (mv (cR c) (cZ c) v) x + ξ x = (fun x => bl b x + η x) x) ∧ … ≤ (Hq (fun x => bl b x + η x) fun x => bl b x + η x) + cE c * ip (fun x => bl b x + η x) fun x => bl b x + η x
  have Q : inQ η := ⟨e, fun c => by
    --> hc : c✝ < nCl;  g : 0 < cGa c✝;  ce : cEr c✝ + cb 0 ≤ cE c✝
    --> p : psd nB fun k l => a0 * bT k l + cE c✝ * bS k l - bU1 k l - 2 * bU2 k l + ∑ t ∈ range nTh, ThS t k * ThS t l - ∑ t ∈ range (cR c✝), cM c✝ t k * cM c✝ t l - ∑ i ∈ range nB, cY c✝ k i * cKY c✝ l i - 1 / cGa c✝ * (Quu k l - 2 * ∑ i ∈ range nB, cL c✝ k i * Qcu i l + ∑ i ∈ range nB, cL c✝ k i * cQL c✝ l i)
    --> c : ℕ → ℝ  ⊢ kin (bl c) η = -kap * ip (bl c) η
    rw [bkin.bl _ e, bip.bl _ e, mul_sum]; refine sc fun i hi => ?_
    --> i : ℕ;  hi : i < nB  ⊢ c i * kin (ch i) η = -kap * (c i * ip (ch i) η)
    rw [bkin.symm (tch i) e, bip.symm (tch i) e]; /-> ⊢ c i * kin η (ch i) = -kap * (c i * ip η (ch i)) -/ linear_combination c i * o i hi⟩
  let v t := ∑ k ∈ range nB, b k * cM c t k
  set y := mv nB (cY c) b with hy
  set l := mv nB (cL c) b with hl
  refine ⟨v, fun x => bl y x + η x, by fun_prop, fun x => ?_, ?_⟩
  --> x : Space  ⊢ bl (mv (cR c) (cZ c) v) x + (fun x => bl y x + η x) x = (fun x => bl b x + η x) x
  · rw [← add_assoc]; congr 1; simp only [bl, lc, ← sum_add_distrib, ← add_mul]; refine sc fun i hi => ?_; congr 1
    --> i : ℕ;  hi : i < nB  ⊢ mv (cR c) (cZ c) v i + y i = b i
    have : mv (cR c) (cZ c) v i = _ := mv_dot (cR c) nB (fun k t => cM c t k) b (cZ c · i)
    --> this : mv (cR c) (cZ c) v i = ∑ k ∈ range nB, b k * ∑ i_1 ∈ range (cR c), cM c i_1 k * cZ c i_1 i
    rw [this, hy]; /-> ⊢ ∑ k ∈ range nB, b k * ∑ i_1 ∈ range (cR c), cM c i_1 k * cZ c i_1 i + mv nB (cY c) b i = b i -/ simp [mv, cY, mul_sub, hi]
  --> ⊢ ((cAl c * kin (fun x => bl y x + η x) fun x => bl y x + η x) + cEr c * ip (fun x => bl y x + η x) fun x => bl y x + η x) + ∑ t ∈ range (cR c), v t ^ 2 ≤ …
  have tb := tbl b; have ty := tbl y; have tl := tbl l; have tu := trial_lc tuc nB b
  --> tb : Trial (bl b);  ty : Trial (bl y);  tl : Trial (bl l);  tu : Trial (lc nB uc b)
  have ts (t) : ip (bl (Th t)) (bl b) = ∑ k ∈ range nB, b k * ThS t k := by
    rw [bip.symm (tbl _) tb, bip.bl _ (tbl _)]; refine sc fun k _ => ?_; rw [bip.symm (tch _) (tbl _), bip.bl _ (tch _)]; /-> k : ℕ;  x✝ : k < nB  ⊢ b k * ∑ i ∈ range nB, Th t i * ip (ch i) (ch k) = b k * ThS t k -/ simp only [eS, ThS]
  have L : ip (bl l) η = (cE c - a0 * kap) * ip (bl b) η + Lam (bl b) η + (cAl c * kap - cEr c) * ip (bl y) η := by
    simp only [Lam, ts, bip.bl _ e]; rw [← mv_dot]; simp only [mul_sum, ← sum_add_distrib]; refine sc fun i hi => ?_
    --> i : ℕ;  hi : i < nB
    --> ⊢ l i * ip (ch i) η = (cE c - a0 * kap) * (b i * ip (ch i) η) + mv nTh Th (fun x => ∑ k ∈ range nB, b k * ThS x k) i * ip (ch i) η + (cAl c * kap - cEr c) * (y i * ip (ch i) η)
    have : mv nTh Th (fun t => ∑ k ∈ range nB, b k * ThS t k) i = _ := mv_dot nTh nB (fun k t => ThS t k) b (Th · i)
    --> this : mv nTh Th (fun t => ∑ k ∈ range nB, b k * ThS t k) i = ∑ k ∈ range nB, b k * ∑ i_1 ∈ range nTh, ThS i_1 k * Th i_1 i
    rw [this, hl, hy]; simp only [mv, cL, mul_add, sum_add_distrib, mul_left_comm (b _), ← mul_sum]; simp [hi]; /-> ⊢ (b i * (cE c - a0 * kap) + ∑ x ∈ range nB, b x * ∑ t ∈ range nTh, ThS t x * Th t i + (cAl c * kap - cEr c) * ∑ i_1 ∈ range nB, b i_1 * cY c i_1 i) * ip (ch i) η = … + (∑ x ∈ range nB, b x * ∑ t ∈ range nTh, ThS t x * Th t i) * ip (ch i) η + (cAl c * kap - cEr c) * ((∑ k ∈ range nB, b k * cY c k i) * ip (ch i) η) -/ ring
  have U : ip (lc nB uc b) η = wp (GS oU nU1) (bl b) η := by
    simp only [ip, wp, bl, lc, uc, mul_left_comm (b _), ← mul_sum, mul_assoc]
  have n := NQ_ok F Q (tu.add (tl.const_mul (-1))) g
  --> n : 2 * ip (fun x => lc nB uc b x + -1 * bl l x) η ≤ cGa c * kin η η + 1 / cGa c * NQ (fun x => lc nB uc b x + -1 * bl l x) fun x => lc nB uc b x + -1 * bl l x
  rw [bip.add tu (tl.const_mul _) e, bip.smul, L, U, bNQ.sqc tu tl] at n
  --> n : 2 * (wp (GS oU nU1) (bl b) η + -1 * ((cE c - a0 * kap) * ip (bl b) η + Lam (bl b) η + (cAl c * kap - cEr c) * ip (bl y) η)) ≤ cGa c * kin η η + 1 / cGa c * (NQ (lc nB uc b) (lc nB uc b) + 2 * -1 * NQ (lc nB uc b) (bl l) + (-1) ^ 2 * NQ (bl l) (bl l))
  have n1 : NQ (lc nB uc b) (lc nB uc b) ≤ quad nB Quu b := by
    unfold Quu; rw [bNQ.qd tuc, quad_add]; simp only [Nat.cast_zero, quad_dg, ← mul_sum]; refine quad_err (fun i _ j _ => ?_) b
    --> i : ℕ;  x✝¹ : i < nB;  j : ℕ;  x✝ : j < nB
    --> ⊢ |NQ (uc i) (uc j) - (Nuu (max i j) (min i j) - ∑ k ∈ range nB, Pu i k * Pu j k)| ≤ ↑nU1 * (↑nU1 * tiny)
    simp only [NQ, ePu, sub_sub_sub_cancel_right]
    --> ⊢ |Nn (uc i) (uc j) - Nuu (max i j) (min i j)| ≤ ↑nU1 * (↑nU1 * tiny)
    rcases le_total i j with h | h
    --> h : i ≤ j
    · rw [max_eq_right h, min_eq_left h, bN.symm (tuc i) (tuc j)]; /-> ⊢ |Nn (uc j) (uc i) - Nuu j i| ≤ ↑nU1 * (↑nU1 * tiny) -/ exact eNuu h
    --> h : j ≤ i
    · rw [max_eq_left h, min_eq_right h]; /-> ⊢ |Nn (uc i) (uc j) - Nuu i j| ≤ ↑nU1 * (↑nU1 * tiny) -/ exact eNuu h
  have n2 : quad nB (fun k l => ∑ i ∈ range nB, cL c k i * Qcu i l) b = NQ (lc nB uc b) (bl l) := by
    unfold lc; rw [bNQ.sum _ _ tuc tl, quad, sum_comm]; refine sc fun j _ => ?_
    --> j : ℕ;  x✝ : j < nB
    --> ⊢ ∑ x ∈ range nB, (b x * ∑ i ∈ range nB, cL c x i * Qcu i j) * b j = b j * NQ (uc j) (bl l)
    rw [bNQ.symm (tuc _) tl, bNQ.bl _ (tuc _), hl, mv_dot, ← sum_mul, mul_comm]; /-> ⊢ b j * ∑ i ∈ range nB, b i * ∑ i_1 ∈ range nB, cL c i i_1 * Qcu i_1 j = b j * ∑ k ∈ range nB, b k * ∑ i ∈ range nB, cL c k i * NQ (ch i) (uc j) -/ simp only [NQ, Qcu, ePu, ePc, eNcu]
  have n3 : quad nB (fun k l => ∑ i ∈ range nB, cL c k i * cQL c l i) b = NQ (bl l) (bl l) := by
    simp only [cQL]; rw [quad_mv, bNQ.qb]; simp only [NQ, ePc, eN]; /-> ⊢ quad nB Qcc (mv nB (cL c) b) = quad nB (fun i j => Ncc i j - ∑ x ∈ range nB, Pc i x * Pc j x) l -/ rfl
  have n4 : quad nB (fun k l => ∑ i ∈ range nB, cY c k i * cKY c l i) b = cAl c * kin (bl y) (bl y) + cEr c * ip (bl y) (bl y) := by
    simp only [cKY, cK]; rw [quad_mv, bkin.qb, bip.qb]; /-> ⊢ quad nB (fun i j => cAl c * bT i j + cEr c * bS i j) (mv nB (cY c) b) = cAl c * quad nB (fun i j => kin (ch i) (ch j)) y + cEr c * quad nB (fun i j => ip (ch i) (ch j)) y -/ simp only [quad_add, quad_mul, eS, eT, hy]
  have P : 0 ≤ quad _ _ b := p b
  --> P : 0 ≤ quad nB (fun k l => a0 * bT k l + cE c * bS k l - bU1 k l - 2 * bU2 k l + ∑ t ∈ range nTh, ThS t k * ThS t l - ∑ t ∈ range (cR c), cM c t k * cM c t l - ∑ i ∈ range nB, cY c k i * cKY c l i - 1 / cGa c * (Quu k l - 2 * ∑ i ∈ range nB, cL c k i * Qcu i l + ∑ i ∈ range nB, cL c k i * cQL c l i)) b
  simp only [quad_add, quad_sub, quad_mul, quad_gr, n2, n3, n4] at P
  --> P : 0 ≤ a0 * quad nB bT b + cE c * quad nB bS b - quad nB bU1 b - 2 * quad nB bU2 b + ∑ t ∈ range nTh, (∑ k ∈ range nB, b k * ThS t k) ^ 2 - ∑ t ∈ range (cR c), (∑ k ∈ range nB, b k * cM c t k) ^ 2 - (cAl c * kin (bl y) (bl y) + cEr c * ip (bl y) (bl y)) - 1 / cGa c * (quad nB Quu b - 2 * NQ (lc nB uc b) (bl l) + NQ (bl l) (bl l))
  have w1 := bwp (tGS oU nU1).weight; have w2 := bwp (tGS (oU+nU1) nU2).weight
  --> w1 : Bil (wp (GS oU nU1));  w2 : Bil (wp (GS (oU + nU1) nU2))
  have a1 : quad nB bS b = ip (bl b) (bl b) := by simp only [bip.qb, eS]
  have a2 : quad nB bT b = kin (bl b) (bl b) := by simp only [bkin.qb, eT]
  have a3 : quad nB bU1 b = wp (GS oU nU1) (bl b) (bl b) := by simp only [w1.qb, eU]; /-> ⊢ quad nB bU1 b = quad nB (fun i j => bU oU nU1 i j) b -/ rfl
  have a4 : quad nB bU2 b = wp (GS (oU+nU1) nU2) (bl b) (bl b) := by simp only [w2.qb, eU]; /-> ⊢ quad nB bU2 b = quad nB (fun i j => bU (oU + nU1) nU2 i j) b -/ rfl
  have a5 : ∑ t ∈ range nTh, (∑ k ∈ range nB, b k * ThS t k)^2 = Lam (bl b) (bl b) := by simp only [Lam, ts, sq]
  rw [a1, a2, a3, a4, a5] at P
  --> P : 0 ≤ a0 * kin (bl b) (bl b) + cE c * ip (bl b) (bl b) - wp (GS oU nU1) (bl b) (bl b) - 2 * wp (GS (oU + nU1) nU2) (bl b) (bl b) + Lam (bl b) (bl b) - … - … - …
  have z (f) : 0 ≤ wp (GS (oU+nU1) nU2) f f := integral_nonneg fun x => mul_nonneg (sum_nonneg (s := range nU2) (f := fun j => 1 * Gf (oU+nU1+j) x) fun j hj => mul_nonneg zero_le_one (mul_pos (a := gn (oU+nU1+j)) (by rw [add_assoc]; exact C.2.2.2.1.2.1 _ (by simp at hj; unfold nC; omega)) (gs_pos _ _ _)).le) (mul_self_nonneg _)
  have z := z fun x => bl b x + -1 * η x; rw [w2.sqc tb e] at z
  --> z : 0 ≤ wp (GS (oU + nU1) nU2) (bl b) (bl b) + 2 * -1 * wp (GS (oU + nU1) nU2) (bl b) η + (-1) ^ 2 * wp (GS (oU + nU1) nU2) η η
  rw [Hq, bkin.sq ty e, bip.sq ty e, bkin.sq tb e, bip.sq tb e, w1.sq tb e, w2.sq tb e, bLam.sq tb e, Q.2, Q.2]
  have : 0 ≤ Lam η η := sum_nonneg fun _ _ => mul_self_nonneg _
  have m := mul_le_mul_of_nonneg_left n1 (one_div_pos.2 g).le
  --> m : 1 / cGa c * NQ (lc nB uc b) (lc nB uc b) ≤ 1 / cGa c * quad nB Quu b  ⊢ (long)
  generalize 1 / cGa c = ig at *; simp only [cGa, v] at n ⊢
  --> ig : ℝ;  p : psd nB fun k l => … - ig * …;  n : … ≤ (a0 - cAl c - cb 1 - cb 2) * kin η η + ig * …
  --> P : 0 ≤ … - ig * …;  m : ig * NQ (lc nB uc b) (lc nB uc b) ≤ ig * quad nB Quu b  ⊢ (long)
  linarith only [P, n, m, z, this, crudeQ C F Q, mul_le_mul_of_nonneg_right ce (ip_nn η)]
end
end

-- Module No
def No.Facts : Prop :=
  (∀ «a» : ℕ, «a» < (Numerics.«nB») → (∀ «b» : ℕ, «b» < (Numerics.«nB») → (((0 : ℝ) < (Numerics.«bnu» «a»)) ∧ (((|(Numerics.«ffr» «a» «b»)|) ≤ (1 : ℝ)) ∧ (((0 : ℝ) ≤ (Numerics.«ffr» «a» «b»)) ∧ ((∀ «l» : ℕ, «l» < (24 : ℕ) → (∀ «d» : ℕ, «d» < (3 : ℕ) → ((Numerics.«xA» «l» «d» … (the rest restates the numerics in Lean)
section
noncomputable section
open QM Numerics Finset
set_option maxRecDepth 10000
theorem schur {m : ℕ} {S : ℕ → ℕ → ℝ} {b : ℕ} (H : b = 0 → psd (m-1) fun i j => S i j - (S i (m-1) + S (m-1) i) / (2 * √(S (m-1) (m-1))) * ((S j (m-1) + S (m-1) j) / (2 * √(S (m-1) (m-1))))) :
    (if m = 0 ∨ 0 < S (m-1) (m-1) then b else 1) = 0 → psd m S := by
  intro h x; split_ifs at h with k
  --> x : ℕ → ℝ;  k : m = 0 ∨ 0 < S (m - 1) (m - 1);  h : b = 0
  rcases m with _ | m; simp
  --> H : b = 0 → psd (m + 1 - 1) fun i j => S i j - (S i (m + 1 - 1) + S (m + 1 - 1) i) / (2 * √(S (m + 1 - 1) (m + 1 - 1))) * ((S j (m + 1 - 1) + S (m + 1 - 1) j) / (2 * √(S (m + 1 - 1) (m + 1 - 1))))
  --> k : m + 1 = 0 ∨ 0 < S (m + 1 - 1) (m + 1 - 1)
  have p := H h x; simp only [Nat.add_sub_cancel] at p k; replace k := k.resolve_left (by omega)
  --> k : 0 < S m m
  have s0 := Real.sqrt_pos.2 k; have s := Real.sq_sqrt k.le; generalize √(S m m) = r at *
  --> r : ℝ
  --> s0 : 0 < r;  s : r ^ 2 = S m m
  change 0 ≤ quad _ _ _ at p
  --> p : 0 ≤ quad m (fun i j => S i j - (S i m + S m i) / (2 * r) * ((S j m + S m j) / (2 * r))) x
  have g := quad_gr m 1 (fun _ i => (S i m + S m i) / (2*r)) x; simp only [sum_range_one] at g
  --> g : quad m (fun k l => (S k m + S m k) / (2 * r) * ((S l m + S m l) / (2 * r))) x = (∑ k ∈ range m, x k * ((S k m + S m k) / (2 * r))) ^ 2
  rw [quad_sub, g, quad] at p
  have e : 2 * r * x m * ∑ i ∈ range m, x i * ((S i m + S m i) / (2*r)) = ∑ i ∈ range m, (x i * S i m * x m + x m * S m i * x i) := by rw [mul_sum]; /-> ⊢ ∑ i ∈ range m, 2 * r * x m * (x i * ((S i m + S m i) / (2 * r))) = … -/ exact sc fun _ _ => by field_simp
  simp only [sum_range_succ, sum_add_distrib, ← s] at e ⊢
  --> e : … = ∑ x_1 ∈ range m, x x_1 * S x_1 m * x m + ∑ x_1 ∈ range m, x m * S m x_1 * x x_1
  linarith [sq_nonneg (r * x m + ∑ i ∈ range m, x i * ((S i m + S m i) / (2*r)))]
theorem schur2 (m p : ℕ) (S T : ℕ → ℕ → ℝ) (q : ℕ → ℝ) (b c : ℕ) (h1 : p = m-1) (h2 : q = fun i => (S i p + S p i) / (2 * √(S p p))) (h3 : T = fun i j => S i j - q i * q j) (h4 : c = if m = 0 ∨ 0 < S p p then b else 1) (H : b = 0 → psd p T) : c = 0 → psd m S := by
  subst h1 h2 h3 h4; /-> H : b = 0 → psd (m - 1) fun i j => S i j - (fun i => (S i (m - 1) + S (m - 1) i) / (2 * √(S (m - 1) (m - 1)))) i * (fun i => (S i (m - 1) + S (m - 1) i) / (2 * √(S (m - 1) (m - 1)))) j  ⊢ (if m = 0 ∨ 0 < S (m - 1) (m - 1) then b else 1) = 0 → psd m S -/ exact schur H
theorem psd0 (p S) (h : p = 0) : psd p S := by subst h; /-> ⊢ psd 0 S -/ exact fun _ => le_rfl
def Ap (n : ℕ) (x e : ℝ) : Prop := |n - x * 1073741824| ≤ e ∧ |x| ≤ 1
theorem mN_ok {a b : ℕ} {x y e f : ℝ} (p : |a - x * 1073741824| ≤ e) (hx : |x| ≤ 1.01) (q : Ap b y f) (he : e ≤ 10) (hf : f ≤ 10) : |mN a b - x * y * 1073741824| ≤ e + f + 2 := by
  have k {u v U V : ℝ} (a : |u| ≤ U) (b : |v| ≤ V) := abs_le.1 ((abs_mul u v).trans_le (mul_le_mul a b (abs_nonneg _) ((abs_nonneg _).trans a)))
  --> k : ∀ {u v U V : ℝ}, |u| ≤ U → |v| ≤ V → -(U * V) ≤ u * v ∧ u * v ≤ U * V
  have d : |(mN a b : ℝ) - _| ≤ 1 := ndiv (a*b) 1073741824
  --> d : |↑(mN a b) - ↑(a * b) / ↑1073741824| ≤ 1
  push_cast at d; have := k p q.2; have := k hx q.1; have := k (p.trans he) (q.1.trans hf)
  --> d : |↑(mN a b) - ↑a * ↑b / 1073741824| ≤ 1
  --> this✝¹ : -(e * 1) ≤ (↑a - x * 1073741824) * y ∧ (↑a - x * 1073741824) * y ≤ e * 1
  --> this✝ : -(1.01 * f) ≤ x * (↑b - y * 1073741824) ∧ x * (↑b - y * 1073741824) ≤ 1.01 * f
  --> this : -(10 * 10) ≤ (↑a - x * 1073741824) * (↑b - y * 1073741824) ∧ (↑a - x * 1073741824) * (↑b - y * 1073741824) ≤ 10 * 10
  rw [abs_le] at d ⊢; /-> d : -1 ≤ ↑(mN a b) - ↑a * ↑b / 1073741824 ∧ ↑(mN a b) - ↑a * ↑b / 1073741824 ≤ 1  ⊢ -(e + f + 2) ≤ ↑(mN a b) - x * y * 1073741824 ∧ ↑(mN a b) - x * y * 1073741824 ≤ e + f + 2 -/ constructor <;> linarith
theorem Ap.mul {a b x y e f} (p : Ap a x e) (q : Ap b y f) (g : ℝ) (h : e ≤ 10 ∧ f ≤ 10 ∧ e+f+2 ≤ g := by norm_num) : Ap (mN a b) (x*y) g :=
  ⟨(mN_ok p.1 (by linarith [p.2]) q h.1 h.2.1).trans h.2.2, by rw [abs_mul]; /-> ⊢ |x| * |y| ≤ 1 -/ exact mul_le_one₀ p.2 (abs_nonneg _) q.2⟩
theorem hN_ok {d x : ℕ} {D X : ℝ} (p : |d - D * 1073741824| ≤ 1 ∧ |D| ≤ 1.01) (q : Ap x X 4) : |hN d x - ((2*D-1)*X+2) * 1073741824| ≤ 18 := by
  have a := abs_le.1 (mN_ok p.1 p.2 q (by norm_num) (by norm_num)); have b := abs_le.1 q.1; have c := abs_le.1 q.2
  --> a : -(1 + 4 + 2) ≤ ↑(mN d x) - D * X * 1073741824 ∧ ↑(mN d x) - D * X * 1073741824 ≤ 1 + 4 + 2
  --> b : -4 ≤ ↑x - X * 1073741824 ∧ ↑x - X * 1073741824 ≤ 4;  c : -1 ≤ X ∧ X ≤ 1
  have : x ≤ 2147483648 := by exact_mod_cast (by linarith : (x:ℝ) ≤ 2147483648)
  delta hN; generalize mN d x = z at a ⊢; rw [Nat.cast_sub (by omega)]; push_cast; rw [abs_le]; /-> z : ℕ;  a : -(1 + 4 + 2) ≤ ↑z - D * X * 1073741824 ∧ ↑z - D * X * 1073741824 ≤ 1 + 4 + 2  ⊢ -18 ≤ 2 * ↑z + 2147483648 - ↑x - ((2 * D - 1) * X + 2) * 1073741824 ∧ 2 * ↑z + 2147483648 - ↑x - ((2 * D - 1) * X + 2) * 1073741824 ≤ 18 -/ constructor <;> linarith
theorem xr_eq (r a b) : xr r a b = bnu a * bnu b * tr0 (ga (oB+a)) (gp (oB+a) (rD r)) (ga (oB+b)) (gp (oB+b) (rD r)) (kl (rK r)) (rY r) := by
  have k (a A b B c C : ℝ) (ha : 0 < a) (hb : 0 < b) (hc : 0 < c) : tr0 a A b B c C = tr0 a A b B c ((a*A+b*B)/(a+b)) * Real.exp (-((a+b)*c/(a+b+c)) * (C - (a*A+b*B)/(a+b))^2) := by
    unfold tr0; rw [mul_right_comm (Real.exp _), ← Real.exp_add]; congr 2; field_simp; /-> ⊢ -((a * (b * (A - B) ^ 2 + c * (A - C) ^ 2) + b * c * (B - C) ^ 2) * (a + b) ^ 2) = -(a * (b * (A - B) ^ 2 * (a + b) ^ 2 + c * (A * (a + b) - (a * A + b * B)) ^ 2) + b * c * (B * (a + b) - (a * A + b * B)) ^ 2) + -(c * (a + b) * (C * (a + b) - (a * A + b * B)) ^ 2) -/ ring
  rw [k _ _ _ _ _ (rY r) (ga_pos _) (ga_pos _) (by unfold kl; positivity)]; simp only [xr, xA, xB, xP, pP]; generalize Real.exp _ = e; generalize tr0 _ _ _ _ _ _ = t; /-> e t : ℝ  ⊢ bnu a * bnu b * t * 1073741824 * e / 1073741824 = bnu a * bnu b * (t * e) -/ ring
theorem xe_ok {A t : ℝ} (g) (a0 : 0 ≤ A) (a1 : A ≤ 1073741824) (t0 : t ≤ 0) : Ap (xe A t g) (A * Real.exp t / 1073741824) 1 := by
  have p : 0 ≤ A * Real.exp t := by positivity
  have q := mul_le_of_le_one_right a0 (Real.exp_le_one_iff.2 t0)
  --> q : A * Real.exp t ≤ A
  refine ⟨?_, abs_le.2 ⟨by linarith, by linarith⟩⟩
  --> ⊢ |↑(xe A t g) - A * Real.exp t / 1073741824 * 1073741824| ≤ 1
  rw [div_mul_cancel₀ _ (by norm_num)]; unfold xe xck; split_ifs with h k
  --> h : g = 0 ∧ (A ≤ 1 ∨ t + 30 ≤ 0)  ⊢ |↑0 - A * Real.exp t| ≤ 1
  · rw [Nat.cast_zero, zero_sub, abs_neg, abs_of_nonneg p]; rcases h.2 with h | h; /-> h : A ≤ 1  ⊢ A * Real.exp t ≤ 1 -/ linarith
    --> h : t + 30 ≤ 0  ⊢ A * Real.exp t ≤ 1
    have : (2:ℝ)^30 ≤ Real.exp 1 ^ 30 := by gcongr; /-> ⊢ 2 ≤ Real.exp 1 -/ linarith [Real.add_one_le_exp 1]
    rw [Real.exp_one_pow] at this; have z := Real.exp_le_one_iff.2 h; rw [Real.exp_add] at z; push_cast at this; /-> this : 2 ^ 30 ≤ Real.exp 30;  z : Real.exp t * Real.exp 30 ≤ 1 -/ nlinarith [Real.exp_pos t]
  --> h : ¬(g = 0 ∧ (A ≤ 1 ∨ t + 30 ≤ 0));  k : |↑g - A * Real.exp t| ≤ 1  ⊢ |↑g - A * Real.exp t| ≤ 1
  · exact k
  --> h : ¬(g = 0 ∧ (A ≤ 1 ∨ t + 30 ≤ 0));  k : ¬|↑g - A * Real.exp t| ≤ 1
  --> ⊢ |↑(fx (A * Real.exp t) 30) - A * Real.exp t| ≤ 1
  · exact fx_ok (.inl p) (.inl (by linarith))
theorem XT_ok (F : No.Facts) {r a b} (ha : a < nB) (hb : b ≤ a) (h1 : rK r < 24) (h2 : rD r < 3) : Ap (XT r a b) (xr r a b) 1 := by
  obtain ⟨p, -, -, q, -⟩ := F.1 a ha b (by omega); have p' := (F.1 b (by omega) a ha).1
  --> p : 0 < bnu a;  q : ∀ l < 24, ∀ d < 3, xA l d a b ≤ 1073741824;  p' : 0 < bnu b
  delta XT; rw [if_neg (by omega)]
  --> ⊢ Ap (xe (xA (rK r) (rD r) a b) (xB (rK r) a b * (rY r - xP (rD r) a b) ^ 2) (xgs r a b)) (xr r a b) 1
  exact xe_ok _ (by unfold xA tr0; positivity) (q _ h1 _ h2) (by have := gab (oB+a) (oB+b); rw [xB, neg_mul, neg_nonpos, kl]; generalize ga _ + ga _ = z at *; /-> z : ℝ;  this : 0 < z  ⊢ 0 ≤ z * (8192 / 4 ^ rK r) / (z + 8192 / 4 ^ rK r) * (rY r - xP (rD r) a b) ^ 2 -/ positivity)
theorem DT_ok (F : No.Facts) {s a b} (ha : a < nB) (hb : b ≤ a) (h : s < nCo) : |DT s a b - dr (sR s 0) a b * 1073741824| ≤ 1 ∧ |dr (sR s 0) a b| ≤ 1.01 := by
  obtain ⟨p, q⟩ := (F.1 a ha b (by omega)).2.2.2.2 s h
  --> p : 0 < DT s a b;  q : DT s a b + 1 < 1073741824
  have k (g x) (p : 0 < xck g x) (q : xck g x + 1 < 1073741824) : |xck g x - x| ≤ 1 := by
    unfold xck at *; split_ifs at * with z; /-> z : |↑g - x| ≤ 1;  p : 0 < g;  q : g + 1 < 1073741824  ⊢ |↑g - x| ≤ 1 -/ exacts [z, fx_ok (.inr p) (.inr (by omega))]
  have e : DT s a b = xck 536870912 (dr (sR s 0) a b * 1073741824) := if_neg (by omega)
  have k := k _ _ (e ▸ p) (e ▸ q); rw [← e] at k; refine ⟨k, ?_⟩
  --> k : |↑(DT s a b) - dr (sR s 0) a b * 1073741824| ≤ 1  ⊢ |dr (sR s 0) a b| ≤ 1.01
  have : (DT s a b : ℝ) + 1 < 1073741824 := by exact_mod_cast q
  have : (0:ℝ) ≤ DT s a b := by positivity
  rw [abs_le] at k ⊢; /-> k : -1 ≤ ↑(DT s a b) - dr (sR s 0) a b * 1073741824 ∧ ↑(DT s a b) - dr (sR s 0) a b * 1073741824 ≤ 1  ⊢ -1.01 ≤ dr (sR s 0) a b ∧ dr (sR s 0) a b ≤ 1.01 -/ constructor <;> linarith
def km (l k : ℕ) (y : Space) (a b : ℕ) : ℝ := if k = 7 then ∑ t, wp (gs (ka l k) y) (pd (unit t) (ch a)) (pd (unit t) (ch b)) else wp (gs (ka l k) y) (ch a) (ch b)
theorem Mk_gen {z : ℝ} (hz : 0 ≤ z) (k y c) : ∫ x, gs z y x * dns (bl c) k x = quad nB (fun a b => if k = 7 then ∑ t, wp (gs z y) (pd (unit t) (ch a)) (pd (unit t) (ch b)) else wp (gs z y) (ch a) (ch b)) c := by
  have g : Weight (gs z y) := (slow_exp hz y 2).weight
  unfold dns; split_ifs; swap; /-> h✝ : ¬k = 7  ⊢ ∫ (x : Space), gs z y x * (fun x => bl c x * bl c x) x = quad nB (fun a b => wp (gs z y) (ch a) (ch b)) c -/ exact (bwp g).qb c
  --> h✝ : k = 7  ⊢ ∫ (x : Space), gs z y x * gradSq (bl c) x = quad nB (fun a b => …) c
  generalize gs z y = G at *
  --> G : Space → ℝ;  g : Weight G
  --> ⊢ ∫ (x : Space), G x * gradSq (bl c) x = quad nB (fun a b => ∑ t, wp G (pd (unit t) (ch a)) (pd (unit t) (ch b))) c
  have p (v x) : pd v (bl c) x = ∑ i ∈ range nB, c i * pd v (ch i) x := by
    unfold bl lc; rw [pd_sum (u := fun i x => c i * ch i x) _ fun i _ => (dG _ x).const_mul _]; /-> ⊢ ∑ i ∈ range nB, pd v (fun x => c i * ch i x) x = ∑ i ∈ range nB, c i * pd v (ch i) x -/ exact sc fun _ _ => by apply pd_const_mul
  have e (x) : G x * gradSq (bl c) x = ∑ a ∈ range nB, ∑ b ∈ range nB, c a * (∑ t, G x * (pd (unit t) (ch a) x * pd (unit t) (ch b) x)) * c b := by
    simp only [gradSq, p, sq, sum_mul_sum, Fin.sum_univ_three]; simp only [← sum_add_distrib, mul_sum]; exact sc fun _ _ => sc fun _ _ => by ring
  have I (a b t) : Integrable fun x => G x * (pd (unit t) (ch a) x * pd (unit t) (ch b) x) := by fun_prop
  have J (a b) := ((integrable_finsetSum univ fun t _ => I a b t).const_mul (c a)).mul_const (c b)
  --> J : ∀ (a b : ℕ), Integrable (fun x => (c a * ∑ i, G x * (pd (unit i) (ch a) x * pd (unit i) (ch b) x)) * c b) volume
  simp only [e]; rw [integral_finsetSum _ fun a _ => integrable_finsetSum _ fun b _ => J a b]; refine sc fun a _ => ?_
  --> a : ℕ;  x✝ : a < nB
  --> ⊢ ∫ (a_1 : Space), ∑ i ∈ range nB, (c a * ∑ i_1, G a_1 * (pd (unit i_1) (ch a) a_1 * pd (unit i_1) (ch i) a_1)) * c i = ∑ j ∈ range nB, c a * … a j * c j
  rw [integral_finsetSum _ fun b _ => J a b]; refine sc fun b _ => ?_
  --> b : ℕ;  x✝ : b < nB
  --> ⊢ ∫ (a_1 : Space), (c a * ∑ i, G a_1 * (pd (unit i) (ch a) a_1 * pd (unit i) (ch b) a_1)) * c b = c a * … a b * c b
  rw [integral_mul_const, integral_const_mul, integral_finsetSum _ fun t _ => I a b t]; /-> ⊢ (c a * ∑ i, ∫ (a_1 : Space), …) * c b = … -/ rfl
theorem Mk_eq (l k y c) : Mk l k y (bl c) = quad nB (km l k y) c := Mk_gen (ka_pos l k).le ..
def Vt (n a b : ℕ) : ℝ := ∑ k ∈ range 8, (dW k n : ℝ) / 1073741824 * km (aK (dA n)) k (vc (dY n)) a b
def Vi (n a b : ℕ) : ℕ :=
  let X d k := XT (sR (dS n d) k) a b
  mN (ffn a b) ((∑ k ∈ range 7, dW k n * mN (mN (X 0 k) (X 1 k)) (X 2 k)) / 1073741824) + dW 7 n * (hN (DT (dS n 0) a b) (mN (X 1 0) (X 2 0)) + hN (DT (dS n 1) a b) (mN (X 0 0) (X 2 0)) + hN (DT (dS n 2) a b) (mN (X 0 0) (X 1 0))) / 1073741824
theorem Ap.avg {w m : ℕ → ℕ} {x : ℕ → ℝ} (h : ∀ k < 7, Ap (m k) (x k) 7) (s : ∑ k ∈ range 7, w k ≤ 1073741824) : Ap ((∑ k ∈ range 7, w k * m k) / 1073741824) ((∑ k ∈ range 7, w k * x k) / 1073741824) 8 := by
  have s : ∑ k ∈ range 7, (w k : ℝ) ≤ 1073741824 := by exact_mod_cast s
  have k {f : ℕ → ℝ} {e} (h : ∀ k < 7, |f k| ≤ e) : |∑ k ∈ range 7, w k * f k| ≤ (∑ k ∈ range 7, (w k : ℝ)) * e := by
    rw [sum_mul]; /-> ⊢ |∑ k ∈ range 7, ↑(w k) * f k| ≤ ∑ i ∈ range 7, ↑(w i) * e -/ exact (abs_sum_le_sum_abs _ _).trans (sle fun k hk => by rw [abs_mul, Nat.abs_cast]; gcongr; /-> k : ℕ;  hk : k < 7  ⊢ |f k| ≤ e -/ exact h k hk)
  have a := abs_le.1 (k fun k hk => (h k hk).1); have b := abs_le.1 (k fun k hk => (h k hk).2)
  --> a : -((∑ k ∈ range 7, ↑(w k)) * 7) ≤ ∑ k ∈ range 7, ↑(w k) * (↑(m k) - x k * 1073741824) ∧ ∑ k ∈ range 7, ↑(w k) * (↑(m k) - x k * 1073741824) ≤ (∑ k ∈ range 7, ↑(w k)) * 7
  --> b : -((∑ k ∈ range 7, ↑(w k)) * 1) ≤ ∑ k ∈ range 7, ↑(w k) * x k ∧ ∑ k ∈ range 7, ↑(w k) * x k ≤ (∑ k ∈ range 7, ↑(w k)) * 1
  simp only [mul_sub, sum_sub_distrib, ← mul_assoc, ← sum_mul] at a
  --> a : -((∑ k ∈ range 7, ↑(w k)) * 7) ≤ ∑ x ∈ range 7, ↑(w x) * ↑(m x) - (∑ i ∈ range 7, ↑(w i) * x i) * 1073741824 ∧ ∑ x ∈ range 7, ↑(w x) * ↑(m x) - (∑ i ∈ range 7, ↑(w i) * x i) * 1073741824 ≤ (∑ k ∈ range 7, ↑(w k)) * 7
  have d := abs_le.1 (ndiv (∑ k ∈ range 7, w k * m k) 1073741824)
  --> d : -1 ≤ ↑((∑ k ∈ range 7, w k * m k) / 1073741824) - ↑(∑ k ∈ range 7, w k * m k) / ↑1073741824 ∧ ↑((∑ k ∈ range 7, w k * m k) / 1073741824) - ↑(∑ k ∈ range 7, w k * m k) / ↑1073741824 ≤ 1
  simp only [Nat.cast_sum, Nat.cast_mul, Nat.cast_ofNat] at d
  --> d : -1 ≤ … - (∑ x ∈ range 7, ↑(w x) * ↑(m x)) / 1073741824 ∧ … - (∑ x ∈ range 7, ↑(w x) * ↑(m x)) / 1073741824 ≤ 1
  constructor <;> rw [abs_le] <;> constructor <;> linarith
theorem fin_ok {m w a b c : ℕ} {x A B C : ℝ} (hm : |m - x * 1073741824| ≤ 11) (ha : |a - A * 1073741824| ≤ 18) (hb : |b - B * 1073741824| ≤ 18) (hc : |c - C * 1073741824| ≤ 18) {z : ℝ} (e : z = x + w / 1073741824 * (A+B+C)) :
    |z - 1/1073741824 * ((m + w * (a+b+c) / 1073741824 : ℕ) : ℝ)| ≤ (12 + 54 * ((w:ℝ) / 1073741824)) / 1073741824 := by
  have d := ndiv (w * (a+b+c)) 1073741824
  --> d : |↑(w * (a + b + c) / 1073741824) - ↑(w * (a + b + c)) / ↑1073741824| ≤ 1
  simp only [Nat.cast_add, Nat.cast_mul, Nat.cast_ofNat, e] at d ⊢
  --> d : |↑(w * (a + b + c) / 1073741824) - ↑w * (↑a + ↑b + ↑c) / 1073741824| ≤ 1
  --> ⊢ |x + ↑w / 1073741824 * (A + B + C) - 1 / 1073741824 * (↑m + ↑(w * (a + b + c) / 1073741824))| ≤ …
  have k {t : ℝ} (h : |t| ≤ 18) : |w * t| ≤ w * 18 := by rw [abs_mul, Nat.abs_cast]; /-> ⊢ ↑w * |t| ≤ ↑w * 18 -/ gcongr
  have ha := k ha; have hb := k hb; have hc := k hc
  --> ha : |↑w * (↑a - A * 1073741824)| ≤ ↑w * 18;  hb : |↑w * (↑b - B * 1073741824)| ≤ ↑w * 18
  --> hc : |↑w * (↑c - C * 1073741824)| ≤ ↑w * 18
  rw [abs_le] at ha hb hc hm d ⊢; constructor <;> linarith
theorem Vi_ok (F : No.Facts) {n a b} (hn : n < nN) (ha : a < nB) (hb : b ≤ a) : |Vt n a b + 6 * ((dW 7 n : ℝ) / 1073741824) - 1/1073741824 * Vi n a b| ≤ (12 + 54 * ((dW 7 n : ℝ) / 1073741824)) / 1073741824 := by
  obtain ⟨-, -, -, -, -, -, l, s, -, r⟩ := F.2.1 n hn
  --> l : aK (dA n) < 18;  s : ∑ k ∈ range 7, dW k n ≤ 1073741824
  --> r : ∀ d < 3, ∀ k < 7, dS n d < nCo ∧ rK (sR (dS n d) k) = aK (dA n) + k ∧ rD (sR (dS n d) k) = d ∧ rY (sR (dS n d) k) = dY n d
  obtain ⟨p, f1, f0, -⟩ := F.1 a ha b (by omega); have p' := (F.1 b (by omega) a ha).1
  --> p : 0 < bnu a;  f1 : |ffr a b| ≤ 1;  f0 : 0 ≤ ffr a b;  p' : 0 < bnu b
  have X (d k) (h : d < 3 ∧ k < 7) := XT_ok F (r := sR (dS n d) k) ha hb (by have := r d h.1 k h.2; omega) (by have := r d h.1 k h.2; /-> d k : ℕ;  h : d < 3 ∧ k < 7;  this : dS n d < nCo ∧ rK (sR (dS n d) k) = aK (dA n) + k ∧ rD (sR (dS n d) k) = d ∧ rY (sR (dS n d) k) = dY n d  ⊢ rD (sR (dS n d) k) < 3 -/ omega)
  --> X : ∀ (d k : ℕ), d < 3 ∧ k < 7 → Ap (XT (sR (dS n d) k) a b) (xr (sR (dS n d) k) a b) 1
  have D (d i j) (h : d < 3 ∧ i < 3 ∧ j < 3) := hN_ok (DT_ok F ha hb (r d h.1 0 (by omega)).1) ((X i 0 (by omega)).mul (X j 0 (by omega)) 4)
  --> D : ∀ (d i j : ℕ), d < 3 ∧ i < 3 ∧ j < 3 → |↑(hN (DT (dS n d) a b) (mN (XT (sR (dS n i) 0) a b) (XT (sR (dS n j) 0) a b))) - ((2 * dr (sR (dS n d) 0) a b - 1) * (xr (sR (dS n i) 0) a b * xr (sR (dS n j) 0) a b) + 2) * 1073741824| ≤ 18
  have f : Ap (ffn a b) (ffr a b) 1 := ⟨fx_ok (.inl (by positivity)) (.inl (by linarith [(abs_le.1 f1).2])), f1⟩
  refine fin_ok (f.mul (Ap.avg (fun k hk => ((X 0 k (by omega)).mul (X 1 k (by omega)) 4).mul (X 2 k (by omega)) 7) s) 11).1 (D 0 1 2 (by omega)) (D 1 0 2 (by omega)) (D 2 0 1 (by omega)) ?_
  have r1 (d k) (h : d < 3) (g : k < 7) := (r d h k g).2.1
  --> r1 : ∀ (d k : ℕ), d < 3 → k < 7 → rK (sR (dS n d) k) = aK (dA n) + k  ⊢ (long)
  have r2 (d k) (h : d < 3) (g : k < 7) := (r d h k g).2.2.1
  --> r2 : ∀ (d k : ℕ), d < 3 → k < 7 → rD (sR (dS n d) k) = d  ⊢ (long)
  have r3 (d k) (h : d < 3) (g : k < 7) := (r d h k g).2.2.2
  --> r3 : ∀ (d k : ℕ), d < 3 → k < 7 → rY (sR (dS n d) k) = dY n d  ⊢ (long)
  simp only [Vt, km, ch, tri1_eq _ _ (ka_pos _ _).le, tri0_eq _ _ (ka_pos _ _).le, sum_range_succ, sum_range_zero, dr, xr_eq]
  simp only [r1, r2, r3, Nat.reduceLT, ka, Nat.reduceMod, Nat.reduceEqDiff, if_true, if_false, tri1, tri0, vc_ap, Fin.val_zero, Fin.val_one, Fin.val_two]
  rw [show gn (oB+a) * gn (oB+b) = ffr a b * (bnu a * bnu b)^3 by rw [ffr]; field_simp]; ring
theorem quad_tri (n) (A : ℕ → ℕ → ℝ) (x) : quad n (fun i j => if i < j then 0 else tw i j * A i j) x = quad n (fun i j => A (max i j) (min i j)) x := by
  symm; unfold quad; rw [sum_tri _ _ fun i j => by dsimp only; rw [max_comm, min_comm]; ring]; refine sc fun i hi => ?_
  --> i : ℕ;  hi : i < n
  --> ⊢ ∑ j ∈ range (i + 1), ↑(tw i j) * (x i * (fun i j => A (max i j) (min i j)) i j * x j) = ∑ j ∈ range n, x i * … i j * x j
  rw [← sum_subset (range_mono (show i+1 ≤ n from hi)) fun j _ hj => by simp at hj; simp [hj]]
  --> ⊢ … = ∑ x_1 ∈ range (i + 1), x i * … i x_1 * x x_1
  exact sc fun j hj => by dsimp only; rw [if_neg (by omega), max_eq_left (by omega), min_eq_right (by omega)]; /-> j : ℕ;  hj : j < i + 1  ⊢ ↑(tw i j) * (x i * A i j * x j) = x i * (↑(tw i j) * A i j) * x j -/ ring
theorem zO_eq (c v) : quad (cR c) (zO c) v = ip (bl (mv (cR c) (cZ c) v)) (bl (mv (cR c) (cZ c) v)) := by
  rw [bip.qb, ← quad_mv]; simp only [eS]; /-> ⊢ quad (cR c) (zO c) v = quad (cR c) (fun k l => ∑ x ∈ range nB, cZ c k x * ∑ x_1 ∈ range nB, bS x x_1 * cZ c l x_1) v -/ rfl
set_option maxHeartbeats 400000 in
theorem node_ok (F : No.Facts) {n} (hn : n < nN) (v) : let φ := bl (mv (cR (aC (dA n))) (cZ (aC (dA n))) v)
    dw n 8 * ip φ φ + dWs n * ∑ k ∈ range 8, (dW k n : ℝ) / 1073741824 * Mk (aK (dA n)) k (vc (dY n)) φ ≤ ∑ t ∈ range (cR (aC (dA n))), v t ^ 2 := by
  have h := F.2.2.1 n hn
  conv at h => lhs; delta node
  extract_lets c m N s0 s1 s2 w V0 V T R e o S0 p0 q0 S1 p1 q1 S2 p2 q2 S3 p3 q3 S4 p4 q4 S5 p5 q5 S6 p6 q6 S7 p7 q7 S8 p8 q8 S9 p9 q9 S10 p10 q10 S11 p11 q11 S12 p12 q12 S13 p13 q13 S14 p14 q14 S15 p15 q15 S16 p16 q16 S17 p17 q17 S18 p18 q18 S19 p19 q19 S20 p20 q20 S21 p21 q21 S22 p22 q22 S23 p23 q23 S24 p24 q24 S25 p25 q25 S26 p26 q26 S27 p27 q27 S28 p28 q28 S29 p29 q29 S30 p30 q30 S31 p31 q31 S32 p32 q32 S33 p33 q33 S34 p34 q34 S35 p35 q35 S36 p36 q36 S37 p37 q37 S38 p38 q38 S39 p39 q39 S40 p40 q40 S41 p41 q41 S42 p42 q42 S43 p43 q43 S44 p44 q44 S45 p45 q45 S46 p46 q46 S47 p47 q47 S48 b48 b47 b46 b45 b44 b43 b42 b41 b40 b39 b38 b37 b36 b35 b34 b33 b32 b31 b30 b29 b28 b27 b26 b25 b24 b23 b22 b21 b20 b19 b18 b17 b16 b15 b14 b13 b12 b11 b10 b9 b8 b7 b6 b5 b4 b3 b2 b1 b0 at h
  have P : psd m S0 := by
    have k48 : b48 = 0 → psd p47 S48 := psd0 p47 S48
    have k47 : b47 = 0 → psd p46 S47 := schur2 p46 p47 S47 S48 q47 b48 b47 (Eq.refl p47) (Eq.refl q47) (Eq.refl S48) (Eq.refl b47) k48
    have k46 : b46 = 0 → psd p45 S46 := schur2 p45 p46 S46 S47 q46 b47 b46 (Eq.refl p46) (Eq.refl q46) (Eq.refl S47) (Eq.refl b46) k47
    have k45 : b45 = 0 → psd p44 S45 := schur2 p44 p45 S45 S46 q45 b46 b45 (Eq.refl p45) (Eq.refl q45) (Eq.refl S46) (Eq.refl b45) k46
    have k44 : b44 = 0 → psd p43 S44 := schur2 p43 p44 S44 S45 q44 b45 b44 (Eq.refl p44) (Eq.refl q44) (Eq.refl S45) (Eq.refl b44) k45
    have k43 : b43 = 0 → psd p42 S43 := schur2 p42 p43 S43 S44 q43 b44 b43 (Eq.refl p43) (Eq.refl q43) (Eq.refl S44) (Eq.refl b43) k44
    have k42 : b42 = 0 → psd p41 S42 := schur2 p41 p42 S42 S43 q42 b43 b42 (Eq.refl p42) (Eq.refl q42) (Eq.refl S43) (Eq.refl b42) k43
    … (40 more lines like those above)
    have k1 : b1 = 0 → psd p0 S1 := schur2 p0 p1 S1 S2 q1 b2 b1 (Eq.refl p1) (Eq.refl q1) (Eq.refl S2) (Eq.refl b1) k2
    have k0 : b0 = 0 → psd m S0 := schur2 m p0 S0 S1 q0 b1 b0 (Eq.refl p0) (Eq.refl q0) (Eq.refl S1) (Eq.refl b0) k1
    exact k0 h
  have eR (i j) : R i j = ∑ a ∈ range nB, (cZn c i a : ℝ) * ∑ b ∈ range nB, (V a b : ℝ) * cZn c j b := by
    have k (z t : ℕ → ℕ) (B : ℕ) : ((∑ a ∈ range nB, z a * (t a / B) : ℕ) : ℝ) * B + (∑ a ∈ range nB, z a * (t a % B) : ℕ) = ∑ a ∈ range nB, (z a : ℝ) * t a := by
      norm_cast; simp only [sum_mul, ← sum_add_distrib, mul_assoc, ← mul_add, Nat.div_add_mod']
    have k := k (cZn c i) (T j) 4294967296; rw [Nat.cast_ofNat] at k
    refine k.trans (sc fun a ha => congrArg _ ?_); norm_cast
    exact sum_subset (range_mono (show a+1 ≤ nB from ha)) fun b _ hb => by rw [show V a b = 0 from if_pos (by simpa using hb), zero_mul]
  have eZ (i j) : cZs c i * cZs c j * (R i j - R i m - R m j + R m m) / 1073741824 = ∑ a ∈ range nB, cZ c i a * ∑ b ∈ range nB, (if a < b then 0 else tw a b * (1/1073741824 * (Vi n a b : ℝ))) * cZ c j b := by
    simp only [eR, mul_sum, ← sum_sub_distrib, ← sum_add_distrib, sum_div]; refine sc fun a _ => sc fun b _ => ?_
    rw [show V a b = if a < b then 0 else tw a b * Vi n a b from rfl]; simp only [cZ, m]; split_ifs <;> push_cast <;> ring
  have p : 0 ≤ quad m (fun i j => _ - _) v := P v
  simp only [eZ, quad_sub, quad_add, quad_mul, quad_mv, quad_tri, Nat.cast_zero, Nat.cast_one, quad_dg, one_mul] at p
  set x := mv m (cZ c) v with hx
  have z1 : quad m (zZ c) v = ∑ a ∈ range nB, x a ^ 2 := quad_gr m nB (fun a i => cZ c i a) v
  have z2 : quad m (fun i j => zS c i * zS c j) v = quad nB (fun _ _ => 1) x := by rw [hx, ← quad_mv]; simp only [one_mul, zS, sum_mul]
  have q := quad_err (n := nB) (A := fun a b => Vt n a b + o * 1) (B := fun a b => 1/1073741824 * (Vi n (max a b) (min a b) : ℝ)) (e := (12 + 54 * ((w:ℝ) / 1073741824)) / 1073741824) (fun a ha b hb => by
    rw [mul_one]; rcases le_total a b with h | h
    · rw [max_eq_right h, min_eq_left h, show Vt n a b = Vt n b a by simp only [Vt, km, wp, mul_comm]]; exact Vi_ok F hn hb h
    · rw [max_eq_left h, min_eq_right h]; exact Vi_ok F hn ha h) x
  change _ ≤ _ + e * _ at q
  simp only [quad_add, quad_mul, Vt, quad_sum, ← Mk_eq] at q
  rw [z1, z2, zO_eq] at p
  have := mul_le_mul_of_nonneg_left q (F.2.1 n hn).2.2.2.2.2.1
  change dw n 8 * ip (bl x) (bl x) + dWs n * ∑ k ∈ range 8, _ * Mk _ k _ (bl x) ≤ ∑ t ∈ range m, _
  rw [show mv (cR c) (cZ c) v = x from rfl] at p
  linarith only [p, this]
end
end

-- Module Gs
section
noncomputable section
open QM Numerics Finset Filter Topology
theorem apx_mul {F : ℕ → Fn} {f : Fn} (h : Approximates F f) {c : ℕ → ℝ} {d} (hc : Tendsto c atTop (𝓝 d)) : Approximates (fun n x => c n * F n x) fun x => d * f x := …  -- left out, as it's proved elsewhere
theorem apx_orth {n} {φ : Fin n → Fn} (h : ∀ i, Trial (φ i)) (o : ∀ i j, ip (φ i) (φ j) = if i = j then 1 else 0) (s : Finset (Fin n)) :
    ∃ F : Fin n → ℕ → Fn, (∀ i, Approximates (F i) (φ i)) ∧ ∀ᶠ k in atTop, ∀ i ∈ s, ∀ j ∈ s, ip (F i k) (F j k) = if i = j then 1 else 0 := by
  induction s using Finset.induction with
  --> ⊢ ∃ F, … ∧ ∀ᶠ (k : ℕ) in atTop, ∀ i ∈ ∅, ∀ j ∈ ∅, …
  | empty => choose F hF using fun i => (h i).exists_approximates; /-> F : Fin n → ℕ → Space → ℝ;  hF : ∀ (i : Fin n), Approximates (F i) (φ i) -/ exact ⟨F, hF, by simp⟩
  | insert a s ha ih =>
    --> a : Fin n;  ha : a ∉ s
    --> ih : ∃ F, (∀ (i : Fin n), Approximates (F i) (φ i)) ∧ ∀ᶠ (k : ℕ) in atTop, ∀ i ∈ s, ∀ j ∈ s, ip (F i k) (F j k) = if i = j then 1 else 0
    --> ⊢ ∃ F, … ∧ ∀ᶠ (k : ℕ) in atTop, ∀ i ∈ insert a s, ∀ j ∈ insert a s, …
    obtain ⟨F, hF, O⟩ := ih
    --> F : Fin n → ℕ → Space → ℝ;  hF : ∀ (i : Fin n), Approximates (F i) (φ i)
    --> O : ∀ᶠ (k : ℕ) in atTop, ∀ i ∈ s, ∀ j ∈ s, ip (F i k) (F j k) = if i = j then 1 else 0
    have A (t : Finset (Fin n)) (ht : a ∉ t) : Approximates (fun k x => F a k x + ∑ i ∈ t, -ip (F a k) (F i k) * F i k x) (φ a) := by
      induction t using Finset.induction with
      --> ht : a ∉ ∅  ⊢ Approximates (fun k x => F a k x + ∑ i ∈ ∅, -ip (F a k) (F i k) * F i k x) (φ a)
      | empty => simpa using hF a
      | insert b t hb ih =>
        --> b : Fin n;  hb : b ∉ t
        --> ih : a ∉ t → Approximates (fun k x => F a k x + ∑ i ∈ t, -ip (F a k) (F i k) * F i k x) (φ a)
        --> ht : a ∉ insert b t
        --> ⊢ Approximates (fun k x => F a k x + ∑ i ∈ insert b t, -ip (F a k) (F i k) * F i k x) (φ a)
        simp only [mem_insert, not_or] at ht
        --> ht : ¬a = b ∧ a ∉ t
        have c : Tendsto (fun k => -ip (F a k) (F b k)) atTop (𝓝 (-ip (φ a) (φ b))) := ((hF a).value.mul (hF b).value).integral.neg
        convert (ih ht.2).add (apx_mul (hF b) c) using 2
        --> ⊢ (fun x => F a x✝ x + ∑ i ∈ insert b t, -ip (F a x✝) (F i x✝) * F i x✝ x) = fun x => F a x✝ x + ∑ i ∈ t, -ip (F a x✝) (F i x✝) * F i x✝ x + -ip (F a x✝) (F b x✝) * F b x✝ x
        · ext; rw [sum_insert hb]; /-> x✝ : Space  ⊢ F a x✝¹ x✝ + (-ip (F a x✝¹) (F b x✝¹) * F b x✝¹ x✝ + ∑ x ∈ t, -ip (F a x✝¹) (F x x✝¹) * F x x✝¹ x✝) = F a x✝¹ x✝ + ∑ i ∈ t, -ip (F a x✝¹) (F i x✝¹) * F i x✝¹ x✝ + -ip (F a x✝¹) (F b x✝¹) * F b x✝¹ x✝ -/ ring
        --> x✝ : Space  ⊢ φ a x✝ = φ a x✝ + -ip (φ a) (φ b) * φ b x✝
        · simp [o, ht.1]
    specialize A s ha
    --> A : Approximates (fun k x => F a k x + ∑ i ∈ s, -ip (F a k) (F i k) * F i k x) (φ a)
    set G := fun k x => F a k x + ∑ i ∈ s, -ip (F a k) (F i k) * F i k x with hG
    have N : Tendsto (fun k => ip (G k) (G k)) atTop (𝓝 (ip (φ a) (φ a))) := (A.value.mul A.value).integral
    rw [o, if_pos rfl] at N
    --> N : Tendsto (fun k => ip (G k) (G k)) atTop (𝓝 1)
    refine ⟨fun i => if i = a then fun k x => (√(ip (G k) (G k)))⁻¹ * G k x else F i, fun i => ?_, ?_⟩
    --> i : Fin n
    --> ⊢ Approximates ((fun i => if i = a then fun k x => (√(ip (G k) (G k)))⁻¹ * G k x else F i) i) (φ i)
    · dsimp only; split_ifs with e
      --> e : i = a  ⊢ Approximates (fun k x => (√(ip (G k) (G k)))⁻¹ * G k x) (φ i)
      · simpa [e] using apx_mul A (N.sqrt.inv₀ (by simp))
      --> e : ¬i = a  ⊢ Approximates (F i) (φ i)
      · exact hF i
    --> ⊢ ∀ᶠ (k : ℕ) in atTop, ∀ i ∈ insert a s, ∀ j ∈ insert a s, ip ((fun i => if i = a then fun k x => (√(ip (G k) (G k)))⁻¹ * G k x else F i) i k) ((fun i => if i = a then fun k x => (√(ip (G k) (G k)))⁻¹ * G k x else F i) j k) = if i = j then 1 else 0
    filter_upwards [O, N.eventually (lt_mem_nhds one_pos)] with k O P i hi j hj
    --> k : ℕ;  O : ∀ i ∈ s, ∀ j ∈ s, ip (F i k) (F j k) = if i = j then 1 else 0;  P : 0 < ip (G k) (G k)
    --> i : Fin n;  hi : i ∈ insert a s;  j : Fin n;  hj : j ∈ insert a s
    --> ⊢ ip ((if i = a then … else F i) k) ((if j = a then … else F j) k) = if i = j then 1 else 0
    have T (i) := ((hF i).test k).trial
    --> T : ∀ (i : Fin n), Trial (F i k)
    have TG := (A.test k).trial
    --> TG : Trial (G k)
    have z (j) (hj : j ∈ s) : ip (G k) (F j k) = 0 := by
      rw [hG, bip.add (T a) (Trial.sum _ fun i _ => (T i).const_mul _) (T j), bip.sum _ _ T (T j), sum_congr rfl fun i hi => by rw [O i hi j hj]]; /-> ⊢ (ip (F a k) (F j k) + ∑ i ∈ s, -ip (F a k) (F i k) * if i = j then 1 else 0) = 0 -/ simp [hj]
    by_cases e : i = a <;> by_cases f : j = a <;> simp only [e, f, if_true, if_false, mem_insert, false_or] at hi hj ⊢
    --> e : i = a;  f : j = a;  hi hj : True ∨ a ∈ s
    --> ⊢ (ip (fun x => (√(ip (G k) (G k)))⁻¹ * G k x) fun x => (√(ip (G k) (G k)))⁻¹ * G k x) = 1
    · rw [bip.smul, bip.smul' TG TG]; field_simp; /-> ⊢ ip (G k) (G k) = √(ip (G k) (G k)) ^ 2 -/ rw [Real.sq_sqrt P.le]
    --> e : i = a;  f : ¬j = a;  hi : True ∨ a ∈ s;  hj : j ∈ s
    --> ⊢ ip (fun x => (√(ip (G k) (G k)))⁻¹ * G k x) (F j k) = if a = j then 1 else 0
    · rw [bip.smul, z j hj]; /-> ⊢ (√(ip (G k) (G k)))⁻¹ * 0 = if a = j then 1 else 0 -/ simp [Ne.symm f]
    --> e : ¬i = a;  f : j = a;  hi : i ∈ s;  hj : True ∨ a ∈ s
    --> ⊢ (ip (F i k) fun x => (√(ip (G k) (G k)))⁻¹ * G k x) = 0
    · rw [bip.smul' (T i) TG, bip.symm (T i) TG, z i hi]; /-> ⊢ (√(ip (G k) (G k)))⁻¹ * 0 = 0 -/ simp
    --> e : ¬i = a;  f : ¬j = a;  hi : i ∈ s;  hj : j ∈ s  ⊢ ip (F i k) (F j k) = if i = j then 1 else 0
    · exact O i hi j hj
theorem cou_lim {F : ℕ → Fn} {f : Fn} (h : Converges F f) (hF : ∀ n, Trial (F n)) (hf : Trial f) : Tendsto (fun n => cou (F n) (F n)) atTop (𝓝 (cou f f)) := by
  have k (g : Fn) (hg : Trial g) : cou g g = ∫ p : Space × Space, 1 / ‖p.1 - p.2‖ * (g p.1 * g p.2) := by
    have : Integrable fun p : Space × Space => g p.1 * g p.2 / ‖p.1 - p.2‖ := by fun_prop
    simp only [one_div_mul_eq_div]; /-> ⊢ cou g g = ∫ (p : Space × Space), g p.1 * g p.2 / ‖p.1 - p.2‖ -/ exact (integral_prod _ this).symm
  simp only [k _ hf, k _ (hF _)]
  --> ⊢ Tendsto (fun n => ∫ (p : Space × Space), 1 / ‖p.1 - p.2‖ * (F n p.1 * F n p.2)) atTop (𝓝 (∫ (p : Space × Space), 1 / ‖p.1 - p.2‖ * (f p.1 * f p.2)))
  have : (volume : Measure (Space × Space)).IsAddHaarMeasure := Measure.prod.instIsAddHaarMeasure _ _
  refine Converges.integral_mul (F := fun n (p : Space × Space) => F n p.1 * F n p.2) ⟨fun n => by have := h.measurable n; fun_prop, fun k => ?_, ?_⟩ (by fun_prop)
  --> k : ℕ  ⊢ ∃ C, ∀ (n : ℕ) (x : Space × Space), (1 + ‖x‖) ^ k * |F n x.1 * F n x.2| ≤ C
  · obtain ⟨C, hC⟩ := h.decay k
    --> C : ℝ;  hC : ∀ (n : ℕ) (x : Space), (1 + ‖x‖) ^ k * |F n x| ≤ C
    refine ⟨C * C, fun n p => le_trans ?_ (mul_le_mul (hC n p.1) (hC n p.2) (by positivity) (le_trans (by positivity) (hC 0 0)))⟩
    --> n : ℕ;  p : Space × Space
    --> ⊢ (1 + ‖p‖) ^ k * |F n p.1 * F n p.2| ≤ (1 + ‖p.1‖) ^ k * |F n p.1| * ((1 + ‖p.2‖) ^ k * |F n p.2|)
    rw [mul_mul_mul_comm, ← mul_pow, abs_mul]; gcongr
    --> ⊢ 1 + ‖p‖ ≤ (1 + ‖p.1‖) * (1 + ‖p.2‖)
    have a := norm_nonneg p.1; have b := norm_nonneg p.2
    --> a : 0 ≤ ‖p.1‖;  b : 0 ≤ ‖p.2‖
    have : ‖p‖ ≤ ‖p.1‖ + ‖p.2‖ := max_le_add_of_nonneg a b
    nlinarith
  --> ⊢ ∀ᵐ (x : Space × Space), Tendsto (fun x_1 => F x_1 x.1 * F x_1 x.2) atTop (𝓝 (f x.1 * f x.2))
  · filter_upwards [Measure.quasiMeasurePreserving_fst.ae h.tendsto, Measure.quasiMeasurePreserving_snd.ae h.tendsto] with p a b using a.mul b
def MS : Set ℝ := {E | ∃ (n : ℕ) (w : Fin n → ℝ) (φ : Fin n → Space → ℝ), IsDensityMatrix 21 w φ ∧ E = muller nuclei w φ}
theorem le_trial (B : BddBelow MS) {n} {w : Fin n → ℝ} {φ : Fin n → Fn} (h : ∀ i, Trial (φ i)) (o : ∀ i j, ip (φ i) (φ j) = if i = j then 1 else 0) (hw : ∀ i, 0 ≤ w i ∧ w i ≤ 1) (hs : 2 * ∑ i, w i = 21) : quantity ≤ muller nuclei w φ := by
  obtain ⟨F, hF, O⟩ := apx_orth h o univ
  --> F : Fin n → ℕ → Space → ℝ;  hF : ∀ (i : Fin n), Approximates (F i) (φ i)
  --> O : ∀ᶠ (k : ℕ) in atTop, ∀ i ∈ univ, ∀ j ∈ univ, ip (F i k) (F j k) = if i = j then 1 else 0
  have T (k i) := ((hF i).test k).trial
  --> T : ∀ (k : ℕ) (i : Fin n), Trial (F i k)
  refine ge_of_tendsto (f := fun k => muller nuclei w (F · k)) (x := atTop) ?_ (O.mono fun k O => csInf_le B ⟨n, w, _, ⟨⟨fun i => ⟨((hF i).test k).1, ((hF i).test k).2⟩, fun i j => O i (mem_univ _) j (mem_univ _)⟩, hw, hs⟩, rfl⟩)
  --> ⊢ Tendsto (fun k => muller nuclei w fun x => F x k) atTop (𝓝 (muller nuclei w φ))
  simp only [muller_eq w h, muller_eq w (T _)]
  have m (i j) := (hF i).value.mul (hF j).value
  --> m : ∀ (i j : Fin n), Converges (fun n x => F i n x * F j n x) fun x => φ i x * φ j x  ⊢ (long)
  refine (((Tendsto.const_add _ (.const_mul _ ?_)).sub (.const_mul _ ?_)).add (.const_mul _ ?_)).sub ?_
  --> ⊢ Tendsto (fun k => ∑ i, w i * kin (F i k) (F i k)) atTop (𝓝 (∑ i, w i * kin (φ i) (φ i)))
  · exact tendsto_finsetSum _ fun i _ => ((hF i).tendsto_form₁ (hF i) (.const 0)).const_mul _
  --> ⊢ Tendsto (fun k => ∑ i, w i * wp Vn (F i k) (F i k)) atTop (𝓝 (∑ i, w i * wp Vn (φ i) (φ i)))
  · exact tendsto_finsetSum _ fun i _ => ((m i i).integral_mul wVn).const_mul _
  --> ⊢ Tendsto (fun k => cou (rho w fun x => F x k) (rho w fun x => F x k)) atTop (𝓝 (cou (rho w φ) (rho w φ)))
  · exact cou_lim (Converges.sum _ fun i _ => (m i i).const_mul _) (fun k => trho w (T k)) (trho w h)
  --> ⊢ Tendsto (fun k => ∑ i, ∑ j, √(w i * w j) * cou (fun x => F i k x * F j k x) fun x => F i k x * F j k x) atTop (𝓝 (∑ i, ∑ j, √(w i * w j) * cou (fun x => φ i x * φ j x) fun x => φ i x * φ j x))
  · exact tendsto_finsetSum _ fun i _ => tendsto_finsetSum _ fun j _ => (cou_lim (m i j) (fun k => by have := T k i; have := T k j; fun_prop) (by have := h i; have := h j; fun_prop)).const_mul _
open Matrix in
theorem orth_diag {n} (A : Matrix (Fin n) (Fin n) ℝ) (h : Aᵀ = A) : ∃ (U : Matrix (Fin n) (Fin n) ℝ) (g : Fin n → ℝ), Uᵀ * U = 1 ∧ A = U * diagonal g * Uᵀ := by
  have H : A.IsHermitian := h
  exact ⟨H.eigenvectorUnitary, H.eigenvalues, H.eigenvectorUnitary.2.1, H.spectral_theorem⟩
open Matrix MatrixOrder in
theorem sim_diag {n} {S G : Matrix (Fin n) (Fin n) ℝ} (hS : S.PosDef) (hG : Gᵀ = G) : ∃ (C : Matrix (Fin n) (Fin n) ℝ) (g : Fin n → ℝ), Cᵀ * S * C = 1 ∧ G = C * diagonal g * Cᵀ := by
  obtain ⟨R, e⟩ := CStarAlgebra.nonneg_iff_eq_star_mul_self.1 hS.posSemidef.nonneg
  --> R : Matrix (Fin n) (Fin n) ℝ;  e : S = star R * R
  change S = Rᵀ * R at e
  obtain ⟨L, l⟩ : ∃ L, L * R = 1 := by obtain ⟨X, x⟩ := hS.isUnit.exists_left_inv; /-> X : Matrix (Fin n) (Fin n) ℝ;  x : X * S = 1 -/ exact ⟨X * Rᵀ, by rw [mul_assoc, ← e, x]⟩
  have r : R * L = 1 := mul_eq_one_comm.1 l
  obtain ⟨U, g, u, d⟩ := orth_diag (R * G * Rᵀ) (by simp [hG, mul_assoc])
  --> U : Matrix (Fin n) (Fin n) ℝ;  g : Fin n → ℝ;  u : Uᵀ * U = 1;  d : R * G * Rᵀ = U * diagonal g * Uᵀ
  refine ⟨L * U, g, ?_, ?_⟩
  --> ⊢ (L * U)ᵀ * S * (L * U) = 1
  · calc _ = Uᵀ * (R * L)ᵀ * (R * L) * U := by simp only [e, transpose_mul, mul_assoc]
      _ = _ := by simp [r, u]
  --> ⊢ G = L * U * diagonal g * (L * U)ᵀ
  · calc _ = L * R * G * (L * R)ᵀ := by simp [l]
      _ = L * (R * G * Rᵀ) * Lᵀ := by simp only [transpose_mul, mul_assoc]
      _ = _ := by rw [d]; /-> ⊢ L * (U * diagonal g * Uᵀ) * Lᵀ = L * U * diagonal g * (L * U)ᵀ -/ simp only [transpose_mul, mul_assoc]
end
end

-- Module Fi
def Fi.Facts : Prop :=
  (∀ «t» : ℕ, «t» < (Numerics.«nT») → (((Numerics.«tk» «t») ≠ (0 : ℕ)) ∨ (((Numerics.«tq» «t») ≠ (2 : ℕ)) ∨ (((Numerics.«fgap» «t») = (0 : ℕ)) ∧ ((∀ «k» : ℕ, «k» < (3 : ℕ) → ((0 : ℝ) < (Numerics.«th» «t» «k»))) ∧ (∀ «i» : ℕ, «i» < (8 : ℕ) → (((Numerics.«eN8» «i» … (the rest restates the numerics in Lean)
section
noncomputable section
open QM Numerics Finset
theorem jens {t l : ℕ → ℝ} (t0 : ∀ i < 8, 0 ≤ t i) (t1 : ∑ i ∈ range 8, t i = 1) {m η a s r : ℝ} {R : ℕ → ℝ} (h : ∀ i < 8, |l i - m| ≤ η) (e : η ≤ 1) (a0 : 0 ≤ a) (hR : ∑ i ∈ range 8, t i * R i ≤ r + s) :
    (∑ i ∈ range 8, t i * Real.exp (l i)) * Real.exp (-a * r) ≤ ∑ i ∈ range 8, t i * (Real.exp (l i) * Real.exp (η^2 + a*s) * Real.exp (-a * R i)) := by
  have av (p q u : ℝ) : ∑ i ∈ range 8, t i * (p + q * l i + u * R i) = p + q * ∑ i ∈ range 8, t i * l i + u * ∑ i ∈ range 8, t i * R i := by
    simp only [mul_add, sum_add_distrib, ← sum_mul, t1, mul_left_comm (t _), ← mul_sum, one_mul]
  generalize ∑ i ∈ range 8, t i * l i = L at av
  --> L : ℝ
  --> av : ∀ (p q u : ℝ), ∑ i ∈ range 8, t i * (p + q * l i + u * R i) = p + q * L + u * ∑ i ∈ range 8, t i * R i
  have A : ∑ i ∈ range 8, t i * Real.exp (l i) ≤ Real.exp m * Real.exp (L - m + η^2) := by
    refine le_trans (sle fun i hi => mul_le_mul_of_nonneg_left ?_ (t0 i hi)) ((av (Real.exp m * (1 - m + η^2)) (Real.exp m) 0).trans_le ?_)
    --> i : ℕ;  hi : i < 8  ⊢ Real.exp (l i) ≤ Real.exp m * (1 - m + η ^ 2) + Real.exp m * l i + 0 * R i
    · have b := (abs_le.1 ((Real.abs_exp_sub_one_sub_id_le ((h i hi).trans e)).trans (sq_le_sq' (abs_le.1 (h i hi)).1 (abs_le.1 (h i hi)).2))).2
      --> b : Real.exp (l i - m) - 1 - (l i - m) ≤ η ^ 2
      rw [show Real.exp (l i) = Real.exp m * Real.exp (l i - m) by simp [← Real.exp_add]]; /-> ⊢ Real.exp m * Real.exp (l i - m) ≤ Real.exp m * (1 - m + η ^ 2) + Real.exp m * l i + 0 * R i -/ linarith [mr b (Real.exp_pos m).le]
    --> ⊢ Real.exp m * (1 - m + η ^ 2) + Real.exp m * L + 0 * ∑ i ∈ range 8, t i * R i ≤ …
    · linarith [mr (Real.add_one_le_exp (L - m + η^2)) (Real.exp_pos m).le]
  have B := convexOn_exp.map_sum_le (p := fun i => η^2 + a*s + 1 * l i + -a * R i) (fun i hi => t0 i (mem_range.1 hi)) t1 (by simp)
  --> B : Real.exp (∑ i ∈ range 8, t i • (η ^ 2 + a * s + 1 * l i + -a * R i)) ≤ ∑ i ∈ range 8, t i • Real.exp (η ^ 2 + a * s + 1 * l i + -a * R i)
  simp only [smul_eq_mul] at B; rw [av] at B
  --> B : Real.exp (η ^ 2 + a * s + 1 * L + -a * ∑ i ∈ range 8, t i * R i) ≤ ∑ x ∈ range 8, t x * Real.exp (η ^ 2 + a * s + 1 * l x + -a * R x)
  refine (mr A (Real.exp_pos _).le).trans (le_trans ?_ (B.trans_eq (sc fun _ _ => ?_))) <;> simp only [← Real.exp_add]
  --> ⊢ Real.exp (m + (L - m + η ^ 2) + -a * r) ≤ Real.exp (η ^ 2 + a * s + 1 * L + -a * ∑ i ∈ range 8, t i * R i)
  · exact Real.exp_le_exp.2 (by linarith [mr hR a0])
  --> x✝¹ : ℕ;  x✝ : x✝¹ < 8
  --> ⊢ t x✝¹ * Real.exp (η ^ 2 + a * s + 1 * l x✝¹ + -a * R x✝¹) = t x✝¹ * Real.exp (l x✝¹ + (η ^ 2 + a * s) + -a * R x✝¹)
  · congr 2; /-> ⊢ η ^ 2 + a * s + 1 * l x✝¹ + -a * R x✝¹ = l x✝¹ + (η ^ 2 + a * s) + -a * R x✝¹ -/ ring
theorem corners {t y} (h : inT t y) (p : ∀ k < 3, 0 < th t k) : ∃ w : ℕ → ℝ, (∀ i < 8, 0 ≤ w i) ∧ ∀ A B C D : ℝ, ∑ i ∈ range 8, w i * (A + B * (sg i 0 * th t 0) + C * (sg i 1 * th t 1) + D * (sg i 2 * th t 2)) = A + B * (y 0 - tc t 0) + C * (y 1 - tc t 1) + D * (y 2 - tc t 2) := by
  have k (k : Fin 3) : ∃ s : ℝ, y k - tc t k = s * th t k ∧ ∀ i j, 0 ≤ 1 + sg i j * s := by
    have q := p k k.2; refine ⟨(y k - tc t k) / th t k, by field_simp, fun i j => ?_⟩
    --> q : 0 < th t ↑k;  i j : ℕ  ⊢ 0 ≤ 1 + sg i j * ((y.ofLp k - tc t ↑k) / th t ↑k)
    have : |(y k - tc t k) / th t k| ≤ 1 := by rw [abs_div, abs_of_pos q, div_le_one q]; /-> ⊢ |y.ofLp k - tc t ↑k| ≤ th t ↑k -/ exact h k
    rw [abs_le] at this; unfold sg; /-> this : -1 ≤ (y.ofLp k - tc t ↑k) / th t ↑k ∧ (y.ofLp k - tc t ↑k) / th t ↑k ≤ 1  ⊢ 0 ≤ 1 + (if i / 2 ^ j % 2 = 0 then -1 else 1) * ((y.ofLp k - tc t ↑k) / th t ↑k) -/ split_ifs <;> push_cast <;> linarith
  obtain ⟨a, (a1 : y 0 - tc t 0 = a * th t 0), a2⟩ := k 0; obtain ⟨b, (b1 : y 1 - tc t 1 = b * th t 1), b2⟩ := k 1; obtain ⟨c, (c1 : y 2 - tc t 2 = c * th t 2), c2⟩ := k 2
  --> a : ℝ;  a1 : y.ofLp 0 - tc t 0 = a * th t 0;  a2 : ∀ (i j : ℕ), 0 ≤ 1 + sg i j * a;  b : ℝ
  --> b1 : y.ofLp 1 - tc t 1 = b * th t 1;  b2 : ∀ (i j : ℕ), 0 ≤ 1 + sg i j * b;  c : ℝ
  --> c1 : y.ofLp 2 - tc t 2 = c * th t 2;  c2 : ∀ (i j : ℕ), 0 ≤ 1 + sg i j * c
  refine ⟨fun i => (1 + sg i 0 * a) * (1 + sg i 1 * b) * (1 + sg i 2 * c) / 8, fun i _ => div_nonneg (mul_nonneg (mul_nonneg (a2 _ _) (b2 _ _)) (c2 _ _)) (by norm_num), fun A B C D => ?_⟩
  --> A B C D : ℝ
  --> ⊢ ∑ i ∈ range 8, (fun i => (1 + sg i 0 * a) * (1 + sg i 1 * b) * (1 + sg i 2 * c) / 8) i * … = …
  rw [a1, b1, c1]; simp [sum_range_succ, sg]; ring
theorem dns_nn (φ k x) : 0 ≤ dns φ k x := by unfold dns; split_ifs; /-> h✝ : k = 7  ⊢ 0 ≤ gradSq φ x -/ exacts [gradSq_nn _ _, mul_self_nonneg _]
theorem dns_int {φ} (h : Trial φ) (k) {a} (ha : 0 ≤ a) (y) : Integrable fun x => gs a y x * dns φ k x :=
  ((slow_exp ha y 2).weight.mul_rapid (by unfold dns; split_ifs <;> fun_prop)).integrable
def Cond (y : Space) : Prop := ∀ u, Trial u → wp (fun x => 1/‖x - y‖) u u / 2 ≤ Hq u u + (mu + GS oF nF y) * ip u u
theorem cell_ok (C : Cr.Facts) (A : Ra.Facts) (S : St.Facts) (N : No.Facts) (F : Fi.Facts) {t y} (ht : t < nT) (k0 : tk t = 0) (q2 : tq t = 2) (I : inT t y) : Cond y := by
  obtain ⟨fg, p, H⟩ := ((F.1 t ht).resolve_left (by omega)).resolve_left (by omega)
  --> fg : fgap t = 0;  p : ∀ k < 3, 0 < th t k
  --> H : ∀ i < 8, eN8 i (tl t) < nN ∧ aC (dA (eN8 i (tl t))) = aC (dA (eN8 0 (tl t))) ∧ aK (dA (eN8 i (tl t))) = aK (dA (eN8 0 (tl t))) ∧ (∀ k < 3, dY (eN8 i (tl t)) k = tc t k + sg i k * th t k) ∧ ∀ k < 8, eta t k ≤ 1 ∧ dw (eN8 i (tl t)) k * Real.exp (eta t k ^ 2 + ka (aK (dA (eN8 0 (tl t)))) k * (th t 0 ^ 2 + th t 1 ^ 2 + th t 2 ^ 2)) ≤ dWs (eN8 i (tl t)) * (↑(dW k (eN8 i (tl t))) / 1073741824)
  obtain ⟨w, w0, av⟩ := corners I p
  --> w : ℕ → ℝ;  w0 : ∀ i < 8, 0 ≤ w i
  --> av : ∀ (A B C D : ℝ), ∑ i ∈ range 8, w i * (A + B * (sg i 0 * th t 0) + C * (sg i 1 * th t 1) + D * (sg i 2 * th t 2)) = A + B * (y.ofLp 0 - tc t 0) + C * (y.ofLp 1 - tc t 1) + D * (y.ofLp 2 - tc t 2)
  have w1 : ∑ i ∈ range 8, w i = 1 := by simpa using av 1 0 0 0
  intro u hu
  --> u : Space → ℝ;  hu : Trial u
  --> ⊢ wp (fun x => 1 / ‖x - y‖) u u / 2 ≤ Hq u u + (mu + GS oF nF y) * ip u u
  have E : cE (aC (dA (eN8 0 (tl t)))) ≤ ∑ i ∈ range 8, w i * dd (eN8 i (tl t)) + (mu + GS oF nF y) := by
    delta fgap at fg; extract_lets E B D at fg
    --> E : ℕ → ℝ;  B : ℝ;  D : ℕ → ℝ
    --> fg : (∑ i ∈ range 8, if cE (aC (dA (eN8 0 (tl t)))) - dd (eN8 i (tl t)) ≤ mu - B + 2 * ∑ k ∈ range 3, D k * (sg i k * th t k) then 0 else 1) = 0
    have a := sle fun s (_ : s < nF) => gA_ok (x := tc t 0) (y := tc t 1) (z := tc t 2) (u := th t 0) (v := th t 1) (w := th t 2) (I 0) (I 1) (I 2) (-gn (oF+s)) (ga_pos (oF+s)) (gp (oF+s))
    have a : -GS oF nF y ≤ B + -2 * (D 0 * (y 0 - tc t 0) + D 1 * (y 1 - tc t 1) + D 2 * (y 2 - tc t 2)) := by
      refine le_trans (by simp [GS, lc, Gf]) (a.trans_eq ?_)
      simp only [B, D, E, fE, sum_mul, ← sum_add_distrib, mul_sum]; exact sc fun _ _ => by ring
    have := (av (cE (aC (dA (eN8 0 (tl t)))) - mu + B) (-2 * D 0) (-2 * D 1) (-2 * D 2)).ge.trans (sle fun i hi => mul_le_mul_of_nonneg_left (c := dd (eN8 i (tl t))) (by
      --> i : ℕ;  hi : i < 8
      --> ⊢ cE (aC (dA (eN8 0 (tl t)))) - mu + B + -2 * D 0 * (sg i 0 * th t 0) + -2 * D 1 * (sg i 1 * th t 1) + -2 * D 2 * (sg i 2 * th t 2) ≤ dd (eN8 i (tl t))
      have := sum_eq_zero_iff.1 fg i (mem_range.2 hi); split_ifs at this with z
      --> z : cE (aC (dA (eN8 0 (tl t)))) - dd (eN8 i (tl t)) ≤ mu - B + 2 * ∑ k ∈ range 3, D k * (sg i k * th t k)
      --> this : 0 = 0
      simp only [sum_range_succ, sum_range_zero] at z; linarith only [z]) (w0 i hi))
    --> this : cE (aC (dA (eN8 0 (tl t)))) - mu + B + -2 * D 0 * (y.ofLp 0 - tc t 0) + -2 * D 1 * (y.ofLp 1 - tc t 1) + -2 * D 2 * (y.ofLp 2 - tc t 2) ≤ ∑ i ∈ range 8, w i * dd (eN8 i (tl t))
    linarith only [this, a]
  generalize hc : aC (dA (eN8 0 (tl t))) = c at H E; generalize aK (dA (eN8 0 (tl t))) = l at H
  --> c : ℕ;  hc : aC (dA (eN8 0 (tl t))) = c
  --> E : cE c ≤ ∑ i ∈ range 8, w i * dd (eN8 i (tl t)) + (mu + GS oF nF y);  l : ℕ
  --> H : ∀ i < 8, eN8 i (tl t) < nN ∧ aC (dA (eN8 i (tl t))) = c ∧ aK (dA (eN8 i (tl t))) = l ∧ … ∧ ∀ k < 8, eta t k ≤ 1 ∧ dw (eN8 i (tl t)) k * Real.exp (eta t k ^ 2 + ka l k * …) ≤ …
  obtain ⟨v, ξ, tξ, e, st⟩ := step1 C S (c := c) (hc ▸ (A.1 _ (Nat.lt_of_succ_lt (N.2.1 _ (H 0 (by omega)).1).1)).1) hu
  --> v : ℕ → ℝ;  ξ : Space → ℝ;  tξ : Trial ξ;  e : ∀ (x : Space), bl (mv (cR c) (cZ c) v) x + ξ x = u x
  --> st : cAl c * kin ξ ξ + cEr c * ip ξ ξ + ∑ t ∈ range (cR c), v t ^ 2 ≤ Hq u u + cE c * ip u u
  have n (i) (hi : i < 8) : dw (eN8 i (tl t)) 8 * ip (bl (mv (cR c) (cZ c) v)) (bl (mv (cR c) (cZ c) v)) + ∑ k ∈ range 8, dWs (eN8 i (tl t)) * ((dW k (eN8 i (tl t)) : ℝ) / 1073741824) * Mk l k (vc (dY (eN8 i (tl t)))) (bl (mv (cR c) (cZ c) v)) ≤ ∑ t ∈ range (cR c), v t ^ 2 := by
    simpa only [(H i hi).2.1, (H i hi).2.2.1, mul_sum, mul_assoc] using node_ok N (H i hi).1 v
  have tφ := tbl (mv (cR c) (cZ c) v); generalize bl (mv (cR c) (cZ c) v) = φ at n e tφ
  --> φ : Space → ℝ
  --> n : ∀ i < 8, dw (eN8 i (tl t)) 8 * ip φ φ + ∑ k ∈ range 8, … * Mk l k (vc (dY (eN8 i (tl t)))) φ ≤ ∑ t ∈ range (cR c), v t ^ 2
  --> e : ∀ (x : Space), φ x + ξ x = u x;  tφ : Trial φ
  have a (i) (hi : i < 8) : dd (eN8 i (tl t)) * ip u u + (wp (fun x => 1/‖x - y‖) u u / 2 - Hq u u - cE c * ip u u) ≤ ∑ k ∈ range 8, (dw (eN8 i (tl t)) k * Mk l k y φ - dWs (eN8 i (tl t)) * ((dW k (eN8 i (tl t)) : ℝ) / 1073741824) * Mk l k (vc (dY (eN8 i (tl t)))) φ) := by
    obtain ⟨h1, h2, h3, -⟩ := H i hi; have n := n i hi; generalize eN8 i (tl t) = j at h1 h2 h3 n ⊢
    --> j : ℕ;  h1 : j < nN;  h2 : aC (dA j) = c;  h3 : aK (dA j) = l
    --> n : dw j 8 * ip φ φ + ∑ k ∈ range 8, dWs j * (↑(dW k j) / 1073741824) * Mk l k (vc (dY j)) φ ≤ ∑ t ∈ range (cR c), v t ^ 2
    --> ⊢ dd j * ip u u + … ≤ ∑ k ∈ range 8, (dw j k * Mk l k y φ - dWs j * (↑(dW k j) / 1073741824) * Mk l k (vc (dY j)) φ)
    obtain ⟨g1, g2, g3, g4, g5, -⟩ := N.2.1 j h1
    --> g1 : dA j + 1 < nA;  g2 : aC (dA j + 1) = aC (dA j);  g3 : aK (dA j + 1) = aK (dA j);  g4 : 0 ≤ dT j
    --> g5 : dT j ≤ 1
    have a := anchor A (Nat.lt_of_succ_lt g1) y tφ tξ hu e; have b := anchor A g1 y tφ tξ hu e
    --> a : aD (dA j) * ip u u + wp (fun x => 1 / ‖x - y‖) u u / 2 ≤ cAl (aC (dA j)) * kin ξ ξ + cEr (aC (dA j)) * ip ξ ξ + aW (dA j) 8 * ip φ φ + ∑ k ∈ range 8, aW (dA j) k * Mk (aK (dA j)) k y φ
    --> b : aD (dA j + 1) * ip u u + wp (fun x => 1 / ‖x - y‖) u u / 2 ≤ cAl (aC (dA j + 1)) * kin ξ ξ + cEr (aC (dA j + 1)) * ip ξ ξ + aW (dA j + 1) 8 * ip φ φ + ∑ k ∈ range 8, aW (dA j + 1) k * Mk (aK (dA j + 1)) k y φ
    rw [g2, g3] at b; rw [h2, h3] at a b
    --> a : … ≤ cAl c * kin ξ ξ + cEr c * ip ξ ξ + aW (dA j) 8 * ip φ φ + ∑ k ∈ range 8, aW (dA j) k * Mk l k y φ
    --> b : … ≤ cAl c * kin ξ ξ + cEr c * ip ξ ξ + aW (dA j + 1) 8 * ip φ φ + ∑ k ∈ range 8, aW (dA j + 1) k * Mk l k y φ
    simp only [sum_sub_distrib, dd, dw, add_mul, sum_add_distrib, mul_assoc, ← mul_sum] at n ⊢
    --> n : (1 - dT j) * (aW (dA j) 8 * ip φ φ) + dT j * (aW (dA j + 1) 8 * ip φ φ) + dWs j * ∑ i ∈ range 8, ↑(dW i j) / 1073741824 * Mk l i (vc (dY j)) φ ≤ ∑ t ∈ range (cR c), v t ^ 2
    --> ⊢ (1 - dT j) * (aD (dA j) * ip u u) + dT j * (aD (dA j + 1) * ip u u) + … ≤ (1 - dT j) * ∑ i ∈ range 8, aW (dA j) i * Mk l i y φ + dT j * ∑ i ∈ range 8, aW (dA j + 1) i * Mk l i y φ - dWs j * ∑ i ∈ range 8, ↑(dW i j) / 1073741824 * Mk l i (vc (dY j)) φ
    linarith only [n, st, mr a (sub_nonneg.2 g5), mr b g4]
  have b := sle fun i hi => mul_le_mul_of_nonneg_left (a i hi) (w0 i hi)
  --> b : ∑ i ∈ range 8, w i * (dd (eN8 i (tl t)) * ip u u + (wp (fun x => 1 / ‖x - y‖) u u / 2 - Hq u u - cE c * ip u u)) ≤ ∑ i ∈ range 8, w i * ∑ k ∈ range 8, (dw (eN8 i (tl t)) k * Mk l k y φ - dWs (eN8 i (tl t)) * (↑(dW k (eN8 i (tl t))) / 1073741824) * Mk l k (vc (dY (eN8 i (tl t)))) φ)
  have z := b.trans (c := 0) (by
    --> ⊢ ∑ i ∈ range 8, w i * ∑ k ∈ range 8, (dw (eN8 i (tl t)) k * Mk l k y φ - dWs (eN8 i (tl t)) * (↑(dW k (eN8 i (tl t))) / 1073741824) * Mk l k (vc (dY (eN8 i (tl t)))) φ) ≤ 0
    simp only [mul_sum]; rw [sum_comm]; refine sum_nonpos fun k hk => ?_; rw [mem_range] at hk
    --> k : ℕ;  hk : k < 8
    --> ⊢ ∑ x ∈ range 8, w x * (dw (eN8 x (tl t)) k * Mk l k y φ - dWs (eN8 x (tl t)) * (↑(dW k (eN8 x (tl t))) / 1073741824) * Mk l k (vc (dY (eN8 x (tl t)))) φ) ≤ 0
    simp only [mul_sub, sum_sub_distrib, sub_nonpos, Mk, ← integral_const_mul]
    --> ⊢ ∑ x ∈ range 8, ∫ (a : Space), w x * (dw (eN8 x (tl t)) k * (gs (ka l k) y a * dns φ k a)) ≤ ∑ x ∈ range 8, ∫ (a : Space), w x * (… * (gs (ka l k) (vc (dY (eN8 x (tl t)))) a * dns φ k a))
    have J (a b : ℝ) (y) := ((dns_int tφ k (ka_pos l k).le y).const_mul a).const_mul b
    --> J : ∀ (a b : ℝ) (y : Space), Integrable (fun x => b * (a * (gs (ka l k) y x * dns φ k x))) volume
    rw [← integral_finsetSum _ fun _ _ => J .., ← integral_finsetSum _ fun _ _ => J ..]
    --> ⊢ ∫ (a : Space), ∑ i ∈ range 8, w i * (dw (eN8 i (tl t)) k * (gs (ka l k) y a * dns φ k a)) ≤ ∫ (a : Space), ∑ i ∈ range 8, w i * (dWs (eN8 i (tl t)) * (↑(dW k (eN8 i (tl t))) / 1073741824) * (gs (ka l k) (vc (dY (eN8 i (tl t)))) a * dns φ k a))
    refine imono (fun x => ?_) (integrable_finsetSum _ fun _ _ => J ..) (integrable_finsetSum _ fun _ _ => J ..)
    --> x : Space
    --> ⊢ ∑ i ∈ range 8, w i * (dw (eN8 i (tl t)) k * (gs (ka l k) y x * dns φ k x)) ≤ ∑ i ∈ range 8, w i * (… * (gs (ka l k) (vc (dY (eN8 i (tl t)))) x * dns φ k x))
    have j := jens (l := fun i => dl (eN8 i (tl t)) k) (m := emid (tl t) k) (r := ‖x - y‖^2) (s := th t 0^2 + th t 1^2 + th t 2^2) (R := fun i => ‖x - vc (dY (eN8 i (tl t)))‖^2) w0 w1 ?_ ((H 0 (by omega)).2.2.2.2 k hk).1 (ka_pos l k).le ?_
    --> j : (∑ i ∈ range 8, w i * Real.exp (dl (eN8 i (tl t)) k)) * Real.exp (-ka l k * ‖x - y‖ ^ 2) ≤ ∑ i ∈ range 8, w i * (Real.exp (dl (eN8 i (tl t)) k) * Real.exp (eta t k ^ 2 + ka l k * (th t 0 ^ 2 + th t 1 ^ 2 + th t 2 ^ 2)) * Real.exp (-ka l k * ‖x - vc (dY (eN8 i (tl t)))‖ ^ 2))
    · have el (i) (hi : i < 8) : Real.exp (dl (eN8 i (tl t)) k) = _ := Real.exp_log ((N.2.1 _ (H i hi).1).2.2.2.2.2.2.2.2.1 k hk)
      --> el : ∀ i < 8, Real.exp (dl (eN8 i (tl t)) k) = dw (eN8 i (tl t)) k
      have j := mr j (dns_nn φ k x); simp only [sum_mul] at j
      --> j : ∑ i ∈ range 8, … * Real.exp (-ka l k * ‖x - y‖ ^ 2) * dns φ k x ≤ ∑ i ∈ range 8, … * dns φ k x
      refine le_trans (sle fun i hi => ?_) (j.trans (sle fun i hi => ?_)) <;> rw [el i hi, ← gs]
      --> i : ℕ;  hi : i < 8  ⊢ … ≤ w i * dw (eN8 i (tl t)) k * gs (ka l k) y x * dns φ k x
      · linarith only
      --> i : ℕ;  hi : i < 8
      --> ⊢ w i * (dw (eN8 i (tl t)) k * Real.exp (eta t k ^ 2 + ka l k * (th t 0 ^ 2 + th t 1 ^ 2 + th t 2 ^ 2)) * …) * dns φ k x ≤ w i * (dWs (eN8 i (tl t)) * (↑(dW k (eN8 i (tl t))) / 1073741824) * (gs (ka l k) (vc (dY (eN8 i (tl t)))) x * dns φ k x))
      · linarith only [mr ((H i hi).2.2.2.2 k hk).2 (mul_nonneg (w0 i hi) (mul_nonneg (gs_pos (ka l k) (vc (dY (eN8 i (tl t)))) x).le (dns_nn φ k x)))]
    --> ⊢ ∀ i < 8, |dl (eN8 i (tl t)) k - emid (tl t) k| ≤ eta t k
    · rw [eta, if_pos ⟨k0, q2⟩]; generalize (8:ℕ) = n; induction n with
      --> ⊢ ∀ i < 0, |dl (eN8 i (tl t)) k - emid (tl t) k| ≤ emax (tl t) k (emid (tl t) k) 0
      | zero => simp
      | succ n ih =>
        --> n : ℕ;  ih : ∀ i < n, |dl (eN8 i (tl t)) k - emid (tl t) k| ≤ emax (tl t) k (emid (tl t) k) n
        --> ⊢ ∀ i < n + 1, |dl (eN8 i (tl t)) k - emid (tl t) k| ≤ emax (tl t) k (emid (tl t) k) (n + 1)
        intro i hi; rw [emax, if_neg (by omega)]; rcases Nat.lt_succ_iff_lt_or_eq.1 hi with h | rfl
        --> i : ℕ;  hi : i < n + 1;  h : i < n
        --> ⊢ … ≤ max (emax (tl t) k (emid (tl t) k) (n + 1 - 1)) |dl (eN8 (n + 1 - 1) (tl t)) k - emid (tl t) k|
        exacts [le_max_of_le_left (ih i h), le_max_right _ _]
    --> ⊢ ∑ i ∈ range 8, w i * ‖x - vc (dY (eN8 i (tl t)))‖ ^ 2 ≤ ‖x - y‖ ^ 2 + (th t 0 ^ 2 + th t 1 ^ 2 + th t 2 ^ 2)
    · refine le_trans (sc fun i hi => congrArg (w i * ·) ?_).le ((av ((x 0 - tc t 0)^2+(x 1 - tc t 1)^2+(x 2 - tc t 2)^2+th t 0^2 + th t 1^2 + th t 2^2) (-2*(x 0 - tc t 0)) (-2*(x 1 - tc t 1)) (-2*(x 2 - tc t 2))).trans_le ?_)
      --> i : ℕ;  hi : i < 8
      --> ⊢ ‖x - vc (dY (eN8 i (tl t)))‖ ^ 2 = (x.ofLp 0 - tc t 0) ^ 2 + (x.ofLp 1 - tc t 1) ^ 2 + (x.ofLp 2 - tc t 2) ^ 2 + th t 0 ^ 2 + th t 1 ^ 2 + th t 2 ^ 2 + -2 * (x.ofLp 0 - tc t 0) * (sg i 0 * th t 0) + -2 * (x.ofLp 1 - tc t 1) * (sg i 1 * th t 1) + -2 * (x.ofLp 2 - tc t 2) * (sg i 2 * th t 2)
      · simp only [nsq, vc_ap, Fin.val_zero, Fin.val_one, Fin.val_two, (H i hi).2.2.2.1, Nat.reduceLT, sg]; split_ifs <;> push_cast <;> ring
      --> ⊢ (x.ofLp 0 - tc t 0) ^ 2 + (x.ofLp 1 - tc t 1) ^ 2 + (x.ofLp 2 - tc t 2) ^ 2 + th t 0 ^ 2 + th t 1 ^ 2 + th t 2 ^ 2 + -2 * (x.ofLp 0 - tc t 0) * (y.ofLp 0 - tc t 0) + -2 * (x.ofLp 1 - tc t 1) * (y.ofLp 1 - tc t 1) + -2 * (x.ofLp 2 - tc t 2) * (y.ofLp 2 - tc t 2) ≤ …
      · rw [nsq]; /-> ⊢ … ≤ (x.ofLp 0 - y.ofLp 0) ^ 2 + (x.ofLp 1 - y.ofLp 1) ^ 2 + (x.ofLp 2 - y.ofLp 2) ^ 2 + … -/ linarith only [sq_nonneg (y 0 - tc t 0), sq_nonneg (y 1 - tc t 1), sq_nonneg (y 2 - tc t 2)])
  --> z : ∑ i ∈ range 8, w i * (dd (eN8 i (tl t)) * ip u u + (wp (fun x => 1 / ‖x - y‖) u u / 2 - Hq u u - cE c * ip u u)) ≤ 0
  simp only [mul_add, sum_add_distrib, ← mul_assoc, ← sum_mul, w1] at z
  --> z : (∑ i ∈ range 8, w i * dd (eN8 i (tl t))) * ip u u + 1 * … ≤ 0
  linarith only [z, mr E (ip_nn u)]
theorem far_cond (C : Cr.Facts) (A : Ra.Facts) (S : St.Facts) (F : Fi.Facts) {y : Space} {d} (hd : 256 < |y d|) : Cond y := by
  obtain ⟨j, ex, g, E, p⟩ := F.2.1
  --> j : jF < nA;  ex : ∀ k < 8, Real.exp (-ka (aK jF) k * 16384) ≤ 1e-3
  --> g : ∀ j < nF, ∀ k < 3, |gp (oF + j) k| ≤ 56
  --> E : cE (aC jF) - aD jF + ∑ j ∈ range nF, |gn (oF + j)| * Real.exp (-ga (oF + j) * 40000) ≤ mu
  --> p : psd (cR (aC jF)) fun i j => (if i = j then 1 else 0) - ∑ a ∈ range nB, cZ (aC jF) i a * fMZ j a
  intro u hu
  --> u : Space → ℝ;  hu : Trial u
  --> ⊢ wp (fun x => 1 / ‖x - y‖) u u / 2 ≤ Hq u u + (mu + GS oF nF y) * ip u u
  obtain ⟨v, ξ, tξ, e, st⟩ := step1 C S (A.1 _ j).1 hu
  --> v : ℕ → ℝ;  ξ : Space → ℝ;  tξ : Trial ξ
  --> e : ∀ (x : Space), bl (mv (cR (aC jF)) (cZ (aC jF)) v) x + ξ x = u x
  --> st : cAl (aC jF) * kin ξ ξ + cEr (aC jF) * ip ξ ξ + ∑ t ∈ range (cR (aC jF)), v t ^ 2 ≤ Hq u u + cE (aC jF) * ip u u
  have a := anchor A j y (tbl _) tξ hu e
  --> a : aD jF * ip u u + wp (fun x => 1 / ‖x - y‖) u u / 2 ≤ cAl (aC jF) * kin ξ ξ + cEr (aC jF) * ip ξ ξ + aW jF 8 * ip (bl (mv (cR (aC jF)) (cZ (aC jF)) v)) (bl (mv (cR (aC jF)) (cZ (aC jF)) v)) + ∑ k ∈ range 8, aW jF k * Mk (aK jF) k y (bl (mv (cR (aC jF)) (cZ (aC jF)) v))
  have f := (abs_le.1 (far_ok nF oF (fun j => gn (oF+j)) g hd)).1
  --> f : -∑ j ∈ range nF, |gn (oF + j)| * Real.exp (-ga (oF + j) * 40000) ≤ ∑ j ∈ range nF, gn (oF + j) * gs (ga (oF + j)) (vc (gp (oF + j))) y
  have E : cE (aC jF) - aD jF ≤ mu + GS oF nF y := by simp only [GS, lc, Gf, one_mul]; /-> ⊢ cE (aC jF) - aD jF ≤ mu + ∑ i ∈ range nF, gn (oF + i) * gs (ga (oF + i)) (vc (gp (oF + i))) y -/ linarith only [E, f]
  have q := quad_le p v; simp only [fMZ, Nat.cast_zero, Nat.cast_one] at q; rw [quad_mv, quad_dg] at q
  --> q : quad nB fM (mv (cR (aC jF)) (cZ (aC jF)) v) ≤ ∑ i ∈ range (cR (aC jF)), 1 * v i ^ 2
  generalize mv _ _ v = c at q a; unfold fM at q; simp only [quad_add, quad_mul, quad_sum, one_mul] at q
  --> c : ℕ → ℝ;  a : … ≤ … + aW jF 8 * ip (bl c) (bl c) + ∑ k ∈ range 8, aW jF k * Mk (aK jF) k y (bl c)
  --> q : aW jF 8 * quad nB bS c + ∑ x ∈ range 8, aW jF x * quad nB (fun i j => if x = 7 then 2.001 * tri1 (oB + i) (oB + j) 0 0 0 0 - 2 * tri1 (oB + i) (oB + j) (1 / 16384) 0 0 0 else 2.001 * tri0 (oB + i) (oB + j) 0 0 0 0 - 2 * tri0 (oB + i) (oB + j) (1 / 16384) 0 0 0) c ≤ ∑ x ∈ range (cR (aC jF)), v x ^ 2
  have Q (k) {a : ℝ} (ha : 0 ≤ a) : ∫ x, gs a 0 x * dns (bl c) k x = quad nB (fun i j => if k = 7 then tri1 (oB+i) (oB+j) a 0 0 0 else tri0 (oB+i) (oB+j) a 0 0 0) c := by
    rw [Mk_gen ha]; simp only [ch, tri1_eq _ _ ha, tri0_eq _ _ ha]; /-> ⊢ quad nB (fun a_1 b => if k = 7 then tri1 (oB + a_1) (oB + b) a (WithLp.ofLp 0 0) (WithLp.ofLp 0 1) (WithLp.ofLp 0 2) else tri0 (oB + a_1) (oB + b) a (WithLp.ofLp 0 0) (WithLp.ofLp 0 1) (WithLp.ofLp 0 2)) c = … -/ rfl
  have z : aW jF 8 * ip (bl c) (bl c) + ∑ k ∈ range 8, aW jF k * Mk (aK jF) k y (bl c) ≤ ∑ t ∈ range (cR (aC jF)), v t ^ 2 := by
    refine le_trans (add_le_add (by simp only [bip.qb, eS]; exact le_rfl) (sle fun k hk => mul_le_mul_of_nonneg_left ?_ ((A.1 _ j).2.2.1 k hk).le)) q
    --> k : ℕ;  hk : k < 8
    --> ⊢ Mk (aK jF) k y (bl c) ≤ quad nB (fun i j => if k = 7 then 2.001 * tri1 (oB + i) (oB + j) 0 0 0 0 - 2 * tri1 (oB + i) (oB + j) (1 / 16384) 0 0 0 else 2.001 * tri0 (oB + i) (oB + j) 0 0 0 0 - 2 * tri0 (oB + i) (oB + j) (1 / 16384) 0 0 0) c
    have i1 := (dns_int (tbl c) k le_rfl 0).const_mul 2.001; have i2 := (dns_int (tbl c) k (a := 1/16384) (by norm_num) 0).const_mul 2
    --> i1 : Integrable (fun x => 2.001 * (gs 0 0 x * dns (bl c) k x)) volume
    --> i2 : Integrable (fun x => 2 * (gs (1 / 16384) 0 x * dns (bl c) k x)) volume
    refine (imono (fun x => ?_) (dns_int (tbl c) k (ka_pos _ _).le y) (i1.sub i2)).trans_eq ?_
    --> x : Space
    --> ⊢ gs (ka (aK jF) k) y x * dns (bl c) k x ≤ ((fun x => 2.001 * (gs 0 0 x * dns (bl c) k x)) - fun x => 2 * (gs (1 / 16384) 0 x * dns (bl c) k x)) x
    · simp only [Pi.sub_apply, ← mul_assoc, ← sub_mul]; refine mr ?_ (dns_nn ..)
      --> ⊢ gs (ka (aK jF) k) y x ≤ 2.001 * gs 0 0 x - 2 * gs (1 / 16384) 0 x
      simp only [gs, neg_zero, zero_mul, Real.exp_zero, sub_zero]; have k0 := ka_pos (aK jF) k
      --> k0 : 0 < ka (aK jF) k
      --> ⊢ Real.exp (-ka (aK jF) k * ‖x - y‖ ^ 2) ≤ 2.001 * 1 - 2 * Real.exp (-(1 / 16384) * ‖x‖ ^ 2)
      rcases le_total ‖x‖ 128 with h | h
      --> h : ‖x‖ ≤ 128
      · have b : |y d| ≤ ‖y‖ := PiLp.norm_apply_le y d
        have : 128 ≤ ‖x - y‖ := by rw [norm_sub_rev]; /-> ⊢ 128 ≤ ‖y - x‖ -/ linarith only [norm_sub_norm_le y x, b, h, hd]
        have a := Real.exp_le_exp.2 (mul_le_mul_of_nonpos_left (show 16384 ≤ ‖x - y‖^2 by nlinarith only [this]) (neg_nonpos.2 k0.le))
        --> a : Real.exp (-ka (aK jF) k * ‖x - y‖ ^ 2) ≤ Real.exp (-ka (aK jF) k * 16384)
        linarith only [a, ex k hk, Real.exp_le_one_iff.2 (show -(1/16384) * ‖x‖^2 ≤ 0 by linarith only [sq_nonneg ‖x‖])]
      --> h : 128 ≤ ‖x‖
      · linarith only [Real.exp_le_one_iff.2 (mul_nonpos_of_nonpos_of_nonneg (neg_nonpos.2 k0.le) (sq_nonneg ‖x - y‖)), Real.exp_neg_one_lt_d9, Real.exp_le_exp.2 (show -(1/16384) * ‖x‖^2 ≤ -1 by nlinarith only [h])]
    --> ⊢ ∫ (x : Space), ((fun x => 2.001 * (gs 0 0 x * dns (bl c) k x)) - fun x => 2 * (gs (1 / 16384) 0 x * dns (bl c) k x)) x = …
    · rw [integral_sub' i1 i2, integral_const_mul, integral_const_mul, Q k le_rfl, Q k (by norm_num)]; /-> ⊢ 2.001 * quad nB (fun i j => if k = 7 then tri1 (oB + i) (oB + j) 0 0 0 0 else tri0 (oB + i) (oB + j) 0 0 0 0) c - 2 * quad nB (fun i j => if k = 7 then … else …) c = quad nB (fun i j => if k = 7 then 2.001 * tri1 (oB + i) (oB + j) 0 0 0 0 - 2 * tri1 (oB + i) (oB + j) (1 / 16384) 0 0 0 else 2.001 * tri0 (oB + i) (oB + j) 0 0 0 0 - 2 * tri0 (oB + i) (oB + j) (1 / 16384) 0 0 0) c -/ split_ifs <;> simp only [quad_sub, quad_mul]
  linarith only [z, a, st, mr E (ip_nn u)]
def rf : Space ≃ₗᵢ[ℝ] Space := LinearIsometryEquiv.piLpCongrRight 2 fun k => if k = 2 then .neg ℝ else .refl ℝ ℝ
theorem rf_ap (x k) : rf x k = if k = 2 then -x k else x k := by simp [rf]; split_ifs <;> rfl
theorem rf_cond (F : Fi.Facts) {y} (h : Cond (rf y)) : Cond y := by
  obtain ⟨f, u1, u2, m⟩ := F.2.2.1
  --> f : ∀ j < nF, gq (oF + j) 2 = 0;  u1 : ∀ j < nU1, gq (oU + j) 2 = 0
  --> u2 : ∀ j < nU2, gq (oU + nU1 + j) 2 = 0
  --> m : ∀ i < nB, mir i < nB ∧ mir (mir i) = i ∧ gl (oB + mir i) = gl (oB + i) ∧ gn (oB + mir i) = gn (oB + i) ∧ gq (oB + mir i) 0 = gq (oB + i) 0 ∧ gq (oB + mir i) 1 = gq (oB + i) 1 ∧ gq (oB + mir i) 2 = -gq (oB + i) 2 ∧ ∀ t < nTh, Th t (mir i) = Th t i
  intro u hu
  --> u : Space → ℝ;  hu : Trial u
  --> ⊢ wp (fun x => 1 / ‖x - y‖) u u / 2 ≤ Hq u u + (mu + GS oF nF y) * ip u u
  have I (g : Fn) : ∫ x, g (rf x) = ∫ x, g x := integral_comp rf g
  have G {o n} (h : ∀ j < n, gq (o+j) 2 = 0) (x) : GS o n (rf x) = GS o n x := sc fun j hj => by simp [Gf, gs, nsq, rf_ap, gp, h j hj]
  have W {V : Fn} (h : ∀ x, V (rf x) = V x) : wp V (fun x => u (rf x)) (fun x => u (rf x)) = wp V u u := Eq.trans (by simp only [wp, h]) (I _)
  have T (t) (ht : t < nTh) : ip (bl (Th t)) (fun x => u (rf x)) = ip (bl (Th t)) u := by
    refine Eq.trans ?_ (I _); unfold ip; congr 1; ext x; congr 1
    --> x : Space  ⊢ bl (Th t) x = bl (Th t) (rf x)
    have a (i) (hi : i ∈ range nB) := m i (mem_range.1 hi)
    --> a : ∀ i ∈ range nB, mir i < nB ∧ mir (mir i) = i ∧ gl (oB + mir i) = gl (oB + i) ∧ gn (oB + mir i) = gn (oB + i) ∧ gq (oB + mir i) 0 = gq (oB + i) 0 ∧ gq (oB + mir i) 1 = gq (oB + i) 1 ∧ gq (oB + mir i) 2 = -gq (oB + i) 2 ∧ ∀ t < nTh, Th t (mir i) = Th t i
    refine sum_nbij' mir mir (fun i hi => mem_range.2 (a i hi).1) (fun i hi => mem_range.2 (a i hi).1) (fun i hi => (a i hi).2.1) (fun i hi => (a i hi).2.1) fun i hi => ?_
    --> i : ℕ;  hi : i ∈ range nB  ⊢ Th t i * ch i x = Th t (mir i) * ch (mir i) (rf x)
    obtain ⟨-, -, a, b, c, d, e, f⟩ := a i hi
    --> a : gl (oB + mir i) = gl (oB + i);  b : gn (oB + mir i) = gn (oB + i)
    --> c : gq (oB + mir i) 0 = gq (oB + i) 0;  d : gq (oB + mir i) 1 = gq (oB + i) 1
    --> e : gq (oB + mir i) 2 = -gq (oB + i) 2;  f : ∀ t < nTh, Th t (mir i) = Th t i
    simp only [ch, Gf, gs, ga, a, b, f t ht]; congr 4; simp [nsq, rf_ap, gp, c, d, e]; /-> ⊢ (x.ofLp 2 - gq (oB + i) 2 / 1000) ^ 2 = (-x.ofLp 2 - -gq (oB + i) 2 / 1000) ^ 2 -/ ring
  have tu : Trial fun x => u (rf x) := hu.comp ⟨.of_lipschitz rf.lipschitz, 1, fun x => by simp⟩
  have K : kin (fun x => u (rf x)) (fun x => u (rf x)) = kin u u := by
    rw [kin_self hu, kin_self tu, ← I (gradSq u)]; congr 2; ext x; refine sum_congr rfl fun k _ => ?_
    --> x : Space;  k : Fin 3;  x✝ : k ∈ univ
    --> ⊢ pd (unit k) (fun x => u (rf x)) x ^ 2 = pd (unit k) u (rf x) ^ 2
    have : pd (unit k) (fun x => u (rf x)) x = pd (rf (unit k)) u (rf x) := congrArg (· (unit k)) (rf.toContinuousLinearEquiv.comp_right_fderiv (f := u) (x := x))
    rw [this, show rf (unit k) = if k = 2 then -unit k else unit k by ext j; fin_cases k <;> fin_cases j <;> simp [rf_ap, QM.unit]]; /-> ⊢ pd (if k = 2 then -unit k else unit k) u (rf x) ^ 2 = pd (unit k) u (rf x) ^ 2 -/ split_ifs <;> simp [pd]
  have L : Lam (fun x => u (rf x)) (fun x => u (rf x)) = Lam u u := sc fun t ht => by rw [T t ht]
  have := h _ tu
  --> this : (wp (fun x => 1 / ‖x - rf y‖) (fun x => u (rf x)) fun x => u (rf x)) / 2 ≤ (Hq (fun x => u (rf x)) fun x => u (rf x)) + (mu + GS oF nF (rf y)) * ip (fun x => u (rf x)) fun x => u (rf x)
  rw [Hq, K, L, W (G u1), W (G u2), G f, show ip _ _ = ip u u from I fun x => u x * u x] at this
  --> this : … ≤ 1 * (a0 * kin u u + 1 * Lam u u) + -1 * (1 * wp (GS oU nU1) u u + 1 * wp (GS (oU + nU1) nU2) u u) + (mu + GS oF nF y) * ip u u
  refine le_trans (le_of_eq ?_) this; congr 1; refine (I _).symm.trans ?_; unfold wp; congr 1; ext x; dsimp only; congr 2
  --> x : Space  ⊢ ‖rf x - y‖ = ‖x - rf y‖
  rw [← rf.norm_map]; congr 1; ext k; simp [rf_ap]; /-> k : Fin 3  ⊢ (if k = 2 then -if k = 2 then -x.ofLp k else x.ofLp k else if k = 2 then -x.ofLp k else x.ofLp k) = x.ofLp k -/ split_ifs <;> ring
theorem nuc_pt (F : Fi.Facts) {x : ℝ} (x0 : 0 < x) : 1/x ≤ nG x + 0.00000018 / x^2 := by
  obtain ⟨a, b, w, -⟩ := F.2.2.2.1
  --> a : ∀ i < 41, nrec 19 (18e-8 * ↑(2 ^ i)) (18e-8 * ↑(2 ^ (i + 1))) = 0
  --> b : 1 / (18e-8 * ↑(2 ^ 41)) ≤ n0;  w : ∀ k < 58, 0 ≤ nw k
  push_cast at a b
  --> b : 1 / (18e-8 * 2199023255552) ≤ n0;  a : ∀ i < 41, nrec 19 (18e-8 * 2 ^ i) (18e-8 * 2 ^ (i + 1)) = 0
  have g : n0 ≤ nG x := le_add_of_nonneg_right (sum_nonneg fun k hk => mul_nonneg (w k (mem_range.1 hk)) (Real.exp_pos _).le)
  have R (n : ℕ) : ∀ r R, nrec n r R = 0 → 0 < r → r ≤ x → x ≤ R → 1/x ≤ nG x + 0.00000018 / x^2 := by
    induction n with
    --> ⊢ ∀ (r R : ℝ), nrec 0 r R = 0 → 0 < r → r ≤ x → x ≤ R → 1 / x ≤ nG x + 18e-8 / x ^ 2
    | zero => intro r R h; rw [nrec] at h; /-> r R : ℝ;  h : (if 0 = 0 then 1 else if 1 / r < nG R + 18e-8 / R ^ 2 then 0 else nrec (0 - 1) r ((r + R) / 2) + nrec (0 - 1) ((r + R) / 2) R) = 0 -/ simp at h
    | succ n ih =>
      --> ih : ∀ (r R : ℝ), nrec n r R = 0 → 0 < r → r ≤ x → x ≤ R → 1 / x ≤ nG x + 18e-8 / x ^ 2
      --> ⊢ ∀ (r R : ℝ), nrec (n + 1) r R = 0 → 0 < r → r ≤ x → x ≤ R → 1 / x ≤ nG x + 18e-8 / x ^ 2
      intro r R h a b c; rw [nrec, if_neg (by omega)] at h; split_ifs at h with p
      --> r R : ℝ;  a : 0 < r;  b : r ≤ x;  c : x ≤ R;  p : 1 / r < nG R + 18e-8 / R ^ 2;  h : 0 = 0
      · refine le_trans (by gcongr) (p.le.trans (add_le_add (add_le_add le_rfl (sle fun k hk => ?_)) (by gcongr)))
        --> k : ℕ;  hk : k < 58
        --> ⊢ nw k * Real.exp (-ga (oN + k) * R ^ 2) ≤ nw k * Real.exp (-ga (oN + k) * x ^ 2)
        have := w k hk; have := ga_pos (oN+k); simp only [neg_mul]; /-> this✝ : 0 ≤ nw k;  this : 0 < ga (oN + k)  ⊢ nw k * Real.exp (-(ga (oN + k) * R ^ 2)) ≤ nw k * Real.exp (-(ga (oN + k) * x ^ 2)) -/ gcongr
      --> r R : ℝ;  a : 0 < r;  b : r ≤ x;  c : x ≤ R;  p : ¬1 / r < nG R + 18e-8 / R ^ 2
      --> h : nrec (n + 1 - 1) r ((r + R) / 2) + nrec (n + 1 - 1) ((r + R) / 2) R = 0
      · obtain ⟨l, m⟩ := Nat.add_eq_zero_iff.1 h
        --> l : nrec (n + 1 - 1) r ((r + R) / 2) = 0;  m : nrec (n + 1 - 1) ((r + R) / 2) R = 0
        exact (le_total x ((r+R)/2)).elim (ih _ _ l a b) (ih _ _ m (by linarith) · c)
  have Q (i : ℕ) : i ≤ 41 → x ≤ 0.00000018 * 2^i → 1/x ≤ nG x + 0.00000018 / x^2 := by
    induction i with
    --> ⊢ 0 ≤ 41 → x ≤ 18e-8 * 2 ^ 0 → 1 / x ≤ nG x + 18e-8 / x ^ 2
    | zero => intro _ h; refine le_add_of_nonneg_of_le (le_trans (by positivity) (b.trans g)) ?_; rw [div_le_div_iff₀ x0 (by positivity)]; /-> a✝ : 0 ≤ 41;  h : x ≤ 18e-8 * 2 ^ 0  ⊢ 1 * x ^ 2 ≤ 18e-8 * x -/ nlinarith only [h, x0]
    --> ih : i ≤ 41 → x ≤ 18e-8 * 2 ^ i → 1 / x ≤ nG x + 18e-8 / x ^ 2
    --> ⊢ i + 1 ≤ 41 → x ≤ 18e-8 * 2 ^ (i + 1) → 1 / x ≤ nG x + 18e-8 / x ^ 2
    | succ i ih => exact fun hi h => (le_total x (0.00000018 * 2^i)).elim (ih (by omega)) (R _ _ _ (a i hi) (by positivity) · h)
  refine (le_total x (0.00000018 * 2^41)).elim (Q _ le_rfl) fun h => le_add_of_le_of_nonneg (le_trans (one_div_le_one_div_of_le (by positivity) (by linarith only [h])) (b.trans g)) (by positivity)
theorem GS_add (o n m x) : GS o (n+m) x = GS o n x + GS (o+n) m x := by simp only [GS, lc, sum_range_add, add_assoc]
theorem nuc_ok (F : Fi.Facts) {u : Fn} (hu : Test u) : wp Vn u u ≤ wp (GS oN 348) u u + 21 * n0 * ip u u + (1 - a0) * kin u u := by
  obtain ⟨-, -, -, g, a⟩ := F.2.2.2.1; have tu := hu.trial
  --> g : ∀ A < 6, ∀ k < 58, gl (oN + (A * 58 + k)) = gl (oN + k) ∧ gn (oN + (A * 58 + k)) = nuZ A * nw k ∧ ∀ d < 3, gq (oN + (A * 58 + k)) d = nuQ A d
  --> a : a0 ≤ 0.9999697;  tu : Trial u
  have e : GS oN 348 = fun x => ∑ A ∈ range 6, 1 * GS (oN + A*58) 58 x := by
    ext x; change GS oN (6*58) x = _; generalize 6 = n; induction n with
    --> x : Space  ⊢ GS oN (0 * 58) x = ∑ A ∈ range 0, 1 * GS (oN + A * 58) 58 x
    | zero => simp [GS, lc]
    --> x : Space;  n : ℕ;  ih : GS oN (n * 58) x = ∑ A ∈ range n, 1 * GS (oN + A * 58) 58 x
    --> ⊢ GS oN ((n + 1) * 58) x = ∑ A ∈ range (n + 1), 1 * GS (oN + A * 58) 58 x
    | succ n ih => rw [Nat.succ_mul, GS_add, ih, sum_range_succ, one_mul]
  have k (A) (hA : A < 6) : nuZ A * wp (fun x => 1/‖x - nuR A‖) u u ≤ 1 * wp (GS (oN + A*58) 58) u u + nuZ A * (n0 * ip u u + 0.00000144 * kin u u) := by
    have z : 0 ≤ nuZ A := by unfold nuZ; /-> ⊢ 0 ≤ if A = 0 then 5.0 else if A = 1 then 1.0 else if A = 2 then 4.0 else if A = 3 then 6.0 else if A = 4 then 4.0 else 1.0 -/ split_ifs <;> norm_num
    have p (x) : GS (oN + A*58) 58 x = nuZ A * (nG ‖x - nuR A‖ - n0) := by
      rw [nG, add_sub_cancel_left, mul_sum]; refine sc fun k hk => ?_; obtain ⟨a, b, c⟩ := g A hA k hk
      --> k : ℕ;  hk : k < 58;  a : gl (oN + (A * 58 + k)) = gl (oN + k)
      --> b : gn (oN + (A * 58 + k)) = nuZ A * nw k;  c : ∀ d < 3, gq (oN + (A * 58 + k)) d = nuQ A d
      --> ⊢ (fun x => 1) k * (fun j => Gf (oN + A * 58 + j)) k x = nuZ A * (nw k * Real.exp (-ga (oN + k) * ‖x - nuR A‖ ^ 2))
      simp only [add_assoc, Gf, gs, ga, a, b, one_mul, mul_assoc]; congr 7; ext d; /-> d : Fin 3  ⊢ (vc (gp (oN + (A * 58 + k)))).ofLp d = (nuR A).ofLp d -/ simp [nuR, gp, c d d.2]
    have : ∫ x, nuZ A * (1/‖x - nuR A‖ * u x^2) ≤ ∫ x, (GS (oN + A*58) 58 x * u x^2 + nuZ A * (n0 * u x^2 + 0.00000018 * (1/‖x - nuR A‖^2 * u x^2))) := by
      refine integral_mono_ae ?_ ?_ ((volume.ae_ne (nuR A)).mono fun x hx => ?_); fun_prop; /-> ⊢ Integrable (fun x => …) volume -/ fun_prop
      --> x : Space;  hx : x ≠ nuR A  ⊢ (fun x => nuZ A * (1 / ‖x - nuR A‖ * u x ^ 2)) x ≤ (fun x => …) x
      have := mr (nuc_pt F (norm_sub_pos_iff.2 hx)) (mul_nonneg z (sq_nonneg (u x))); simp only [p, div_eq_mul_inv] at this ⊢; /-> this : 1 * ‖x - nuR A‖⁻¹ * (nuZ A * u x ^ 2) ≤ (nG ‖x - nuR A‖ + 18e-8 * (‖x - nuR A‖ ^ 2)⁻¹) * (nuZ A * u x ^ 2)  ⊢ nuZ A * (1 * ‖x - nuR A‖⁻¹ * u x ^ 2) ≤ nuZ A * (nG ‖x - nuR A‖ - n0) * u x ^ 2 + nuZ A * (n0 * u x ^ 2 + 18e-8 * (1 * (‖x - nuR A‖ ^ 2)⁻¹ * u x ^ 2)) -/ linarith only [this]
    simp (disch := fun_prop) only [integral_add, integral_const_mul] at this
    --> this : nuZ A * ∫ (a : Space), 1 / ‖a - nuR A‖ * u a ^ 2 ≤ (∫ (a : Space), GS (oN + A * 58) 58 a * u a ^ 2) + nuZ A * ((n0 * ∫ (a : Space), u a ^ 2) + 18e-8 * ∫ (a : Space), 1 / ‖a - nuR A‖ ^ 2 * u a ^ 2)
    rw [kin_self tu]; simp only [wp, ip, ← sq]; /-> ⊢ nuZ A * ∫ (x : Space), 1 / ‖x - nuR A‖ * u x ^ 2 ≤ (1 * ∫ (x : Space), GS (oN + A * 58) 58 x * u x ^ 2) + nuZ A * ((n0 * ∫ (x : Space), u x ^ 2) + 144e-8 * ((∫ (x : Space), gradSq u x) / 2)) -/ linarith only [this, mr (hardy hu (nuR A)) z]
  unfold Vn; rw [e, wp_sum _ _ (fun _ => by fun_prop) tu tu, wp_sum _ _ (fun _ => (tGS _ _).weight) tu tu]
  --> ⊢ ∑ i ∈ range 6, nuZ i * wp (fun x => 1 / ‖x - nuR i‖) u u ≤ ∑ i ∈ range 6, 1 * wp (GS (oN + i * 58) 58) u u + 21 * n0 * ip u u + (1 - a0) * kin u u
  refine (sle k).trans ?_
  --> ⊢ ∑ i ∈ range 6, (1 * wp (GS (oN + i * 58) 58) u u + nuZ i * (n0 * ip u u + 144e-8 * kin u u)) ≤ …
  rw [sum_add_distrib, ← sum_mul, show ∑ A ∈ range 6, nuZ A = 21 by norm_num [sum_range_succ, nuZ]]; /-> ⊢ ∑ x ∈ range 6, 1 * wp (GS (oN + x * 58) 58) u u + 21 * (n0 * ip u u + 144e-8 * kin u u) ≤ … -/ linarith [mr a (kin_nn tu), kin_nn tu]
theorem lower_ok (C : Cr.Facts) (A : Ra.Facts) (S : St.Facts) (N : No.Facts) (F : Fi.Facts) : ∀ E ∈ MS, lE ≤ E := by
  rintro _ ⟨n, w, φ, ⟨⟨sm, (o : ∀ i j, ip (φ i) (φ j) = _)⟩, hw, hs⟩, rfl⟩
  --> n : ℕ;  w : Fin n → ℝ;  φ : Fin n → Space → ℝ
  --> sm : ∀ (i : Fin n), ContDiff ℝ (↑⊤) (φ i) ∧ HasCompactSupport (φ i)
  --> o : ∀ (i j : Fin n), ip (φ i) (φ j) = if i = j then 1 else 0;  hw : ∀ (i : Fin n), 0 ≤ w i ∧ w i ≤ 1
  --> hs : 2 * ∑ i, w i = ↑21  ⊢ lE ≤ muller nuclei w φ
  have Te (i) : Test (φ i) := ⟨(sm i).1, (sm i).2⟩
  have T (i) := (Te i).trial
  --> T : ∀ (i : Fin n), Trial (φ i)
  have c0 (y : Space) (z : 0 ≤ y 2) : Cond y := by
    by_cases h : ∀ k, |y k| ≤ 256
    --> h : ∀ (k : Fin 3), |y.ofLp k| ≤ 256
    · obtain ⟨t, a, b, c, d⟩ := leaf C 2 (by omega) y h fun _ => z; /-> t : ℕ;  a : t < nT;  b : tk t = 0;  c : tq t = 2;  d : inT t y -/ exact cell_ok C A S N F a b c d
    --> h : ¬∀ (k : Fin 3), |y.ofLp k| ≤ 256
    · obtain ⟨k, hk⟩ := not_forall.1 h; /-> k : Fin 3;  hk : ¬|y.ofLp k| ≤ 256 -/ exact far_cond C A S F (not_le.1 hk)
  have c (y : Space) : Cond y := (le_total 0 (y 2)).elim (c0 y) fun h => rf_cond F (c0 _ (by simpa [rf_ap]))
  have X := exch bHq (f := fun y => mu + GS oF nF y) (by fun_prop) c (fun i => (hw i).1) T o
  --> X : (∑ i, ∑ j, √(w i * w j) * cou (fun x => φ i x * φ j x) fun x => φ i x * φ j x) ≤ ∑ i, 2 * w i * (Hq (φ i) (φ i) + wp (fun y => mu + GS oF nF y) (φ i) (φ i))
  have t1 := tGS oN (348+nF); have t2 := tGS oU (nU1+nU2); have tv := t1.add (t2.const_mul (-1)); have tr := trho w T
  --> t1 : Trial (GS oN (348 + nF));  t2 : Trial (GS oU (nU1 + nU2))
  --> tv : Trial fun x => GS oN (348 + nF) x + -1 * GS oU (nU1 + nU2) x;  tr : Trial (rho w φ)
  have K (o n p m) : kin (GS o n) (GS p m) = kk o n p m := (bkin.sum2 (range n) (range m) (fun _ => 1) (fun _ => 1) (fun i => tG (o+i)) fun i => tG (p+i)).trans (by simp only [one_mul, mul_one, kinG, kk])
  have P := poisson tr (tv.const_mul (1/(4*Real.pi)))
  --> P : (2 * ip (rho w φ) fun x => 1 / (4 * Real.pi) * (GS oN (348 + nF) x + -1 * GS oU (nU1 + nU2) x)) ≤ (kin (fun x => 1 / (4 * Real.pi) * (GS oN (348 + nF) x + -1 * GS oU (nU1 + nU2) x)) fun x => 1 / (4 * Real.pi) * (GS oN (348 + nF) x + -1 * GS oU (nU1 + nU2) x)) + cou (rho w φ) (rho w φ) / (2 * Real.pi)
  rw [bkin.smul, bkin.smul' tv tv, bip.smul' tr tv, bip.symm tr tv, ip, int_rho w T tv.weight, bkin.sqc t1 t2, K, K, K] at P
  --> P : 2 * (1 / (4 * Real.pi) * ∑ i, w i * wp (fun x => GS oN (348 + nF) x + -1 * GS oU (nU1 + nU2) x) (φ i) (φ i)) ≤ 1 / (4 * Real.pi) * (1 / (4 * Real.pi) * (kk oN (348 + nF) oN (348 + nF) + 2 * -1 * kk oN (348 + nF) oU (nU1 + nU2) + (-1) ^ 2 * kk oU (nU1 + nU2) oU (nU1 + nU2))) + …
  have k {a b c : ℝ} (h : 2 * (1/(4*Real.pi) * a) ≤ 1/(4*Real.pi) * (1/(4*Real.pi) * b) + c / (2*Real.pi)) : 2 * a ≤ b / (4*Real.pi) + 2 * c := by
    refine le_trans (le_of_eq ?_) ((mr h (show 0 ≤ 4*Real.pi by positivity)).trans_eq ?_) <;> field_simp; /-> ⊢ b * 2 + 4 ^ 2 * Real.pi * c = 2 * (b + 4 * Real.pi * c * 2) -/ ring
  replace P := k P
  --> P : 2 * … ≤ … / (4 * Real.pi) + 2 * cou (rho w φ) (rho w φ)
  have one (i) : wp Vn (φ i) (φ i) + (Hq (φ i) (φ i) + wp (fun y => mu + GS oF nF y) (φ i) (φ i)) ≤ kin (φ i) (φ i) + wp (fun x => GS oN (348+nF) x + -1 * GS oU (nU1+nU2) x) (φ i) (φ i) + (21*n0+mu) + Lam (φ i) (φ i) := by
    have a := nuc_ok F (Te i); have b := o i i; rw [if_pos rfl] at b; rw [b] at a; have := T i
    --> a : wp Vn (φ i) (φ i) ≤ wp (GS oN 348) (φ i) (φ i) + 21 * n0 * 1 + (1 - a0) * kin (φ i) (φ i)
    --> b : ip (φ i) (φ i) = 1;  this : Trial (φ i)
    simp only [GS_add oN 348 nF, GS_add oU, ← F.2.2.2.2.1.1, Hq, wp, ip] at a b ⊢
    --> a : ∫ (x : Space), Vn x * (φ i x * φ i x) ≤ (∫ (x : Space), GS oN 348 x * (φ i x * φ i x)) + 21 * n0 * 1 + (1 - a0) * kin (φ i) (φ i)
    --> b : ∫ (x : Space), φ i x * φ i x = 1  ⊢ (long)
    simp (disch := fun_prop) only [add_mul, mul_assoc, integral_add, integral_const_mul, b]; linarith only [a]
  have B : ∑ i, Lam (φ i) (φ i) ≤ ∑ t ∈ range nTh, ∑ i ∈ range nB, ∑ j ∈ range nB, Th t i * bS i j * Th t j := by
    unfold Lam; rw [sum_comm]; refine sle fun t _ => ?_
    --> t : ℕ;  x✝ : t < nTh
    --> ⊢ ∑ x, ip (bl (Th t)) (φ x) * ip (bl (Th t)) (φ x) ≤ ∑ i ∈ range nB, ∑ j ∈ range nB, Th t i * bS i j * Th t j
    refine le_trans (by simp only [ip, sq, mul_comm, le_rfl]) ((QM.bessel univ (fun i _ => (T i).memLp) (fun i _ j _ => o i j) (tbl (Th t)).memLp).trans_eq ?_)
    --> ⊢ ∫ (x : Space), bl (Th t) x ^ 2 = ∑ i ∈ range nB, ∑ j ∈ range nB, Th t i * bS i j * Th t j
    simp only [sq, ← eS]; /-> ⊢ ∫ (x : Space), bl (Th t) x * bl (Th t) x = ∑ x ∈ range nB, ∑ x_1 ∈ range nB, Th t x * ip (ch x) (ch x_1) * Th t x_1 -/ exact bip.qb _
  have B' := (sum_le_sum fun i _ => mul_le_of_le_one_left (show 0 ≤ Lam (φ i) (φ i) from sum_nonneg fun _ _ => mul_self_nonneg _) (hw i).2).trans B
  --> B' : ∑ i, w i * Lam (φ i) (φ i) ≤ ∑ t ∈ range nTh, ∑ i ∈ range nB, ∑ j ∈ range nB, Th t i * bS i j * Th t j
  have O := sum_le_sum (s := univ) fun i _ => mul_le_mul_of_nonneg_left (one i) (hw i).1
  --> O : ∑ i, w i * (wp Vn (φ i) (φ i) + (Hq (φ i) (φ i) + wp (fun y => mu + GS oF nF y) (φ i) (φ i))) ≤ ∑ i, w i * (kin (φ i) (φ i) + wp (fun x => GS oN (348 + nF) x + -1 * GS oU (nU1 + nU2) x) (φ i) (φ i) + (21 * n0 + mu) + Lam (φ i) (φ i))
  have hs : ∑ i, w i = 21/2 := by push_cast at hs; /-> hs : 2 * ∑ i, w i = 21 -/ linarith only [hs]
  simp only [mul_add, sum_add_distrib, ← sum_mul, hs] at O
  --> O : ∑ x, w x * wp Vn (φ x) (φ x) + (∑ x, w x * Hq (φ x) (φ x) + ∑ x, w x * wp (fun y => mu + GS oF nF y) (φ x) (φ x)) ≤ ∑ x, w x * kin (φ x) (φ x) + ∑ x, w x * wp … (φ x) (φ x) + (21 / 2 * (21 * n0) + 21 / 2 * mu) + ∑ x, w x * Lam (φ x) (φ x)
  replace X := X.trans_eq (show _ = 2 * (∑ i, w i * Hq (φ i) (φ i) + ∑ i, w i * wp (fun y => mu + GS oF nF y) (φ i) (φ i)) by rw [← sum_add_distrib, mul_sum]; /-> ⊢ … = ∑ i, 2 * (w i * Hq (φ i) (φ i) + …) -/ exact sum_congr rfl fun _ _ => by ring)
  --> X : … ≤ 2 * (∑ i, w i * Hq (φ i) (φ i) + ∑ i, w i * …)
  rw [muller_eq w T, Enn_eq, lE]; simp only [div_eq_mul_inv _ (4*Real.pi)] at P ⊢; linarith only [O, X, P, B']
theorem MS_ne (h : quantity < 0) : MS.Nonempty := by
  by_contra e; rw [show quantity = sInf MS from rfl, Set.not_nonempty_iff_eq_empty.1 e] at h; /-> h : sInf ∅ < 0;  e : ¬MS.Nonempty  ⊢ False -/ simp at h
end
end

-- Module Uq
section
noncomputable section
open QM Numerics Finset Matrix
theorem upper_ok (F : Up.Facts) (B : BddBelow MS) : quantity ≤ uE := by
  obtain ⟨t0, p1, p2, GS⟩ := F.2.1
  --> t0 : 0 < ut;  p1 : psd nu fun i j => uS i j - if i = j then 1e-12 else 0
  --> p2 : psd nu fun i j => uS i j - ut * ∑ k ∈ range nu, uSGS i k * uGS k j
  --> GS : ∀ i < nu, ∀ j < nu, uG i j = uG j i
  let S : Matrix (Fin nu) (Fin nu) ℝ := .of fun i j => uS i j
  let G : Matrix (Fin nu) (Fin nu) ℝ := .of fun i j => uG i j
  have SS (i j) : uS i j = uS j i := by simp only [uS, ← ipG]; /-> ⊢ ip (Gf i) (Gf j) = ip (Gf j) (Gf i) -/ exact bip.symm (tG _) (tG _)
  have hS : S.PosDef := by
    have := (psd_iff_posSemidef (by intro i _ j _; simp only [SS i j, eq_comm])).1 p1
    --> this : (of fun i j => uS ↑i ↑j - if ↑i = ↑j then 1e-12 else 0).PosSemidef
    convert Matrix.PosDef.posSemidef_add this (Matrix.PosDef.diagonal (d := fun _ => (0.000000000001:ℝ)) (by norm_num))
    --> ⊢ S = (of fun i j => uS ↑i ↑j - if ↑i = ↑j then 1e-12 else 0) + diagonal fun x => 1e-12
    ext i j; /-> i j : Fin nu  ⊢ S i j = ((of fun i j => uS ↑i ↑j - if ↑i = ↑j then 1e-12 else 0) + diagonal fun x => 1e-12) i j -/ simp [S, diagonal_apply, Fin.val_inj]
  obtain ⟨C, g, o, d⟩ := sim_diag (G := G) hS (by ext i j; /-> i j : Fin nu  ⊢ Gᵀ i j = G i j -/ exact GS _ j.2 _ i.2)
  --> C : Matrix (Fin nu) (Fin nu) ℝ;  g : Fin nu → ℝ;  o : Cᵀ * S * C = 1;  d : G = C * diagonal g * Cᵀ
  have o' (X : Matrix (Fin nu) (Fin nu) ℝ) : Cᵀ * (S * (C * X)) = X := by simp only [← mul_assoc, o, one_mul]
  have o1 := o' 1; rw [mul_one] at o1
  --> o1 : Cᵀ * (S * C) = 1
  let w i := ut * (g i * g i)
  have eG (a b : Fin nu) : uG a b = ∑ i, g i * (C a i * C b i) := by
    refine (congrFun₂ d a b).trans ?_; rw [Matrix.mul_apply]; /-> ⊢ ∑ j, (C * diagonal g) a j * Cᵀ j b = ∑ i, g i * (C a i * C b i) -/ exact sum_congr rfl fun i _ => by simp; /-> i : Fin nu;  x✝ : i ∈ univ  ⊢ C a i * g i * C b i = g i * (C a i * C b i) -/ ring
  have eP (a b : Fin nu) : uP a b = ∑ i, w i * (C a i * C b i) := by
    have : G * S * G = C * diagonal (fun i => g i * g i) * Cᵀ := by rw [← diagonal_mul_diagonal]; /-> ⊢ G * S * G = C * (diagonal g * diagonal g) * Cᵀ -/ simp only [d, mul_assoc, o']
    rw [show uP a b = ut * (G * S * G) a b by simp only [uP, uGS, Finset.sum_range]; rfl, this, Matrix.mul_apply, Finset.mul_sum]
    --> ⊢ ∑ i, ut * ((C * diagonal fun i => g i * g i) a i * Cᵀ i b) = ∑ i, w i * (C a i * C b i)
    exact sum_congr rfl fun i _ => by simp [w]; /-> i : Fin nu;  x✝ : i ∈ univ  ⊢ ut * (C a i * (g i * g i) * C b i) = ut * (g i * g i) * (C a i * C b i) -/ ring
  let φ (i : Fin nu) : Fn := fun x => ∑ a, C a i * Gf a x
  have T (i) : Trial (φ i) := Trial.sum _ fun a _ => (tG _).const_mul _
  have ex {B} (b : Bil B) (i j) : B (φ i) (φ j) = ∑ a : Fin nu, ∑ c : Fin nu, C a i * B (Gf a) (Gf c) * C c j := b.sum2 _ _ _ _ (fun _ => tG _) fun _ => tG _
  have cj (A : Matrix (Fin nu) (Fin nu) ℝ) (i j) : ∑ a, ∑ c, C a i * A a c * C c j = (Cᵀ * A * C) i j := by
    rw [sum_comm]; /-> ⊢ ∑ y, ∑ x, C x i * A x y * C y j = (Cᵀ * A * C) i j -/ simp [Matrix.mul_apply, Finset.sum_mul]
  refine (le_trial B (w := w) T (fun i j => ?_) (fun i => ⟨mul_nonneg t0.le (mul_self_nonneg _), ?_⟩) ?_).trans ?_
  --> i j : Fin nu  ⊢ ip (φ i) (φ j) = if i = j then 1 else 0
  · rw [ex bip]; simp only [ipG]; /-> ⊢ ∑ x, ∑ x_1, C x i * tri0 (↑x) (↑x_1) 0 0 0 0 * C x_1 j = if i = j then 1 else 0 -/ exact (cj S i j).trans (congrFun₂ o i j)
  --> i : Fin nu  ⊢ w i ≤ 1
  · have := psd_reindex p2 univ (fun a : Fin nu => a) (fun a _ => a.2) (C · i)
    --> this : 0 ≤ ∑ a, ∑ b, C a i * (uS ↑a ↑b - ut * ∑ k ∈ range nu, uSGS (↑a) k * uGS k ↑b) * C b i
    simp only [uSGS, uGS, Finset.sum_range] at this
    --> this : 0 ≤ ∑ x, ∑ x_1, C x i * (uS ↑x ↑x_1 - ut * ∑ i, (∑ i_1, uS ↑x ↑i_1 * ∑ i_2, uG ↑i_1 ↑i_2 * uS ↑i_2 ↑i) * ∑ i_1, uG ↑i ↑i_1 * uS ↑i_1 ↑x_1) * C x_1 i
    have := this.trans_eq (cj (S - ut • (S * (G * S) * (G * S))) i i)
    --> this : 0 ≤ (Cᵀ * (S - ut • (S * (G * S) * (G * S))) * C) i i
    simpa [mul_sub, sub_mul, d, mul_assoc, o', o1, w] using this
  --> ⊢ 2 * ∑ i, w i = 21
  · have : ut = 10.5 / (G * S * (G * S)).trace := by simp only [ut, uGS, Finset.sum_range]; /-> ⊢ 10.5 / ∑ i, ∑ i_1, (∑ i_2, uG ↑i ↑i_2 * uS ↑i_2 ↑i_1) * ∑ i_2, uG ↑i_1 ↑i_2 * uS ↑i_2 ↑i = 10.5 / (G * S * (G * S)).trace -/ rfl
    simp only [d, mul_assoc, o'] at this; rw [trace_mul_comm] at this
    --> this : ut = 10.5 / (diagonal g * (diagonal g * (Cᵀ * S)) * C).trace
    simp only [mul_assoc, o1, mul_one, diagonal_mul_diagonal, trace_diagonal] at this
    --> this : ut = 10.5 / ∑ i, g i * g i
    have z : ∑ i, g i * g i ≠ 0 := fun z => by rw [z, div_zero] at this; /-> this : ut = 0;  z : ∑ i, g i * g i = 0  ⊢ False -/ linarith
    rw [eq_div_iff z] at this; simp only [w, ← Finset.mul_sum]; /-> this : ut * ∑ i, g i * g i = 10.5  ⊢ 2 * (ut * ∑ i, g i * g i) = 21 -/ linarith
  --> ⊢ muller nuclei w φ ≤ uE
  have one {B} (b : Bil B) : ∑ i, w i * B (φ i) (φ i) = ∑ a ∈ range nu, ∑ c ∈ range nu, uP a c * B (Gf a) (Gf c) := by
    simp only [ex b, Finset.sum_range, eP, Finset.mul_sum, Finset.sum_mul]; rw [sum_comm]; refine sum_congr rfl fun a _ => ?_
    --> a : Fin nu;  x✝ : a ∈ univ
    --> ⊢ ∑ x, ∑ i, w x * (C a x * B (Gf ↑a) (Gf ↑i) * C i x) = ∑ x, ∑ i, w i * (C a i * C x i) * B (Gf ↑a) (Gf ↑x)
    rw [sum_comm]; /-> ⊢ ∑ y, ∑ x, w x * (C a x * B (Gf ↑a) (Gf ↑y) * C y x) = ∑ x, ∑ i, w i * (C a i * C x i) * B (Gf ↑a) (Gf ↑x) -/ exact sum_congr rfl fun _ _ => sum_congr rfl fun _ _ => by ring
  have two := two_ok F fun a ha b hb => by rw [eP ⟨a, ha⟩ ⟨b, hb⟩, eP ⟨b, hb⟩ ⟨a, ha⟩]; /-> a : ℕ;  ha : a < nu;  b : ℕ;  hb : b < nu  ⊢ ∑ i, w i * (C ⟨a, ha⟩ i * C ⟨b, hb⟩ i) = ∑ i, w i * (C ⟨b, hb⟩ i * C ⟨a, ha⟩ i) -/ simp only [mul_comm]
  --> two : (S4 nu fun a b c d => uI a b c d * (2 * (uP a b * uP c d) - ut * (uG a c * uG b d))) ≤ (ut * ∑ a ∈ range nu, urow a) / 2147483648 + uErr
  have pr (i j x) : φ i x * φ j x = ∑ p : Fin nu × Fin nu, (C p.1 i * C p.2 j) * (Gf p.1 x * Gf p.2 x) := by
    simp only [φ, sum_mul_sum, Fintype.sum_prod_type]; /-> ⊢ ∑ i_1, ∑ j_1, C i_1 i * Gf (↑i_1) x * (C j_1 j * Gf (↑j_1) x) = ∑ x_1, ∑ x_2, C x_1 i * C x_2 j * (Gf (↑x_1) x * Gf (↑x_2) x) -/ exact sum_congr rfl fun _ _ => sum_congr rfl fun _ _ => by ring
  have cq (c : Fin nu × Fin nu → ℝ) := bcou.sum2 univ univ c c (u := fun p x => Gf p.1 x * Gf p.2 x) (v := fun p x => Gf p.1 x * Gf p.2 x) (fun _ => by fun_prop) (fun _ => by fun_prop)
  --> cq : ∀ (c : Fin nu × Fin nu → ℝ), (cou (fun x => ∑ i, c i * (Gf (↑i.1) x * Gf (↑i.2) x)) fun x => ∑ i, c i * (Gf (↑i.1) x * Gf (↑i.2) x)) = ∑ i, ∑ j, (c i * cou (fun x => Gf (↑i.1) x * Gf (↑i.2) x) fun x => Gf (↑j.1) x * Gf (↑j.2) x) * c j
  have er : rho w φ = fun x => ∑ p : Fin nu × Fin nu, uP p.1 p.2 * (Gf p.1 x * Gf p.2 x) := by
    ext x; simp only [rho, pr, eP, Finset.mul_sum, Finset.sum_mul, mul_assoc]; /-> x : Space  ⊢ ∑ x_1, ∑ i, w x_1 * (C i.1 x_1 * (C i.2 x_1 * (Gf (↑i.1) x * Gf (↑i.2) x))) = ∑ x_1, ∑ x_2, w x_2 * (C x_1.1 x_2 * (C x_1.2 x_2 * (Gf (↑x_1.1) x * Gf (↑x_1.2) x))) -/ exact sum_comm
  have X : ∑ p : Fin nu × Fin nu, ∑ q : Fin nu × Fin nu, uI p.1 p.2 q.1 q.2 * (ut * (uG p.1 q.1 * uG p.2 q.2)) ≤ ∑ i, ∑ j, √(w i * w j) * cou (fun x => φ i x * φ j x) (fun x => φ i x * φ j x) := by
    refine le_trans (le_of_eq ?_) (sum_le_sum fun i _ => sum_le_sum fun j _ => mul_le_mul_of_nonneg_right (Real.le_sqrt_of_sq_le (x := ut * g i * g j) (by simp only [w]; linarith)) (cou_nn (by have := T i; have := T j; /-> i : Fin nu;  x✝¹ : i ∈ univ;  j : Fin nu;  x✝ : j ∈ univ;  this✝ : Trial (φ i);  this : Trial (φ j)  ⊢ Trial fun x => φ i x * φ j x -/ fun_prop)))
    --> ⊢ … = ∑ i, ∑ i_1, ut * g i * g i_1 * cou (fun x => φ i x * φ i_1 x) fun x => φ i x * φ i_1 x
    simp only [pr, cq, Finset.mul_sum]; symm; rw [← Fintype.sum_prod_type', sum_comm]; refine sum_congr rfl fun p _ => ?_
    --> p : Fin nu × Fin nu;  x✝ : p ∈ univ
    --> ⊢ ∑ x, ∑ i, ut * g x.1 * g x.2 * ((C p.1 x.1 * C p.2 x.2 * cou (fun x => Gf (↑p.1) x * Gf (↑p.2) x) fun x => Gf (↑i.1) x * Gf (↑i.2) x) * (C i.1 x.1 * C i.2 x.2)) = …
    rw [sum_comm]; refine sum_congr rfl fun q _ => ?_
    --> q : Fin nu × Fin nu;  x✝ : q ∈ univ
    --> ⊢ ∑ x, ut * g x.1 * g x.2 * ((C p.1 x.1 * C p.2 x.2 * cou … fun x => Gf (↑q.1) x * Gf (↑q.2) x) * (C q.1 x.1 * C q.2 x.2)) = …
    rw [eG, eG, sum_mul_sum]; simp only [Finset.mul_sum, Fintype.sum_prod_type, uI]; /-> ⊢ ∑ x, ∑ x_1, ut * g x * g x_1 * ((C p.1 x * C p.2 x_1 * …) * (C q.1 x * C q.2 x_1)) = ∑ x, ∑ i, (cou (fun x => Gf (↑p.1) x * Gf (↑p.2) x) fun x => Gf (↑q.1) x * Gf (↑q.2) x) * (ut * (g x * (C p.1 x * C q.1 x) * (g i * (C p.2 i * C q.2 i)))) -/ exact sum_congr rfl fun _ _ => sum_congr rfl fun _ _ => by ring
  have J : 2 * cou (rho w φ) (rho w φ) = ∑ p : Fin nu × Fin nu, ∑ q : Fin nu × Fin nu, uI p.1 p.2 q.1 q.2 * (2 * (uP p.1 p.2 * uP q.1 q.2)) := by
    rw [er, cq]; simp only [Finset.mul_sum, uI]; /-> ⊢ ∑ x, ∑ i, 2 * ((uP ↑x.1 ↑x.2 * cou (fun x_1 => Gf (↑x.1) x_1 * Gf (↑x.2) x_1) fun x => Gf (↑i.1) x * Gf (↑i.2) x) * uP ↑i.1 ↑i.2) = ∑ p, ∑ q, (cou (fun x => Gf (↑p.1) x * Gf (↑p.2) x) fun x => Gf (↑q.1) x * Gf (↑q.2) x) * (2 * (uP ↑p.1 ↑p.2 * uP ↑q.1 ↑q.2)) -/ exact sum_congr rfl fun _ _ => sum_congr rfl fun _ _ => by ring
  have V (a c) := wp_sum 6 nuZ (V := fun A x => 1/‖x - nuR A‖) (fun _ => by fun_prop) (tG a) (tG c)
  --> V : ∀ (a c : ℕ), wp (fun x => ∑ i ∈ range 6, nuZ i * (1 / ‖x - nuR i‖)) (Gf a) (Gf c) = ∑ i ∈ range 6, nuZ i * wp (fun x => 1 / ‖x - nuR i‖) (Gf a) (Gf c)
  rw [muller_eq w T, one bkin, one (bwp wVn), Enn_eq, uE]; unfold Vn; simp only [V]; simp only [kinG, nuR, nucG]
  simp only [Fintype.sum_prod_type] at X J
  --> X : ∑ x, ∑ x_1, ∑ x_2, ∑ x_3, uI ↑x ↑x_1 ↑x_2 ↑x_3 * (ut * (uG ↑x ↑x_2 * uG ↑x_1 ↑x_3)) ≤ …
  --> J : 2 * cou (rho w φ) (rho w φ) = ∑ x, ∑ x_1, ∑ x_2, ∑ x_3, uI ↑x ↑x_1 ↑x_2 ↑x_3 * (2 * (uP ↑x ↑x_1 * uP ↑x_2 ↑x_3))
  --> ⊢ (long)
  conv_lhs at two => simp only [S4', Finset.sum_range, mul_sub, sum_sub_distrib]
  --> two : ∑ i, ∑ i_1, ∑ i_2, ∑ i_3, uI ↑i ↑i_1 ↑i_2 ↑i_3 * (2 * (uP ↑i ↑i_1 * uP ↑i_2 ↑i_3)) - ∑ i, ∑ i_1, ∑ i_2, ∑ i_3, uI ↑i ↑i_1 ↑i_2 ↑i_3 * (ut * (uG ↑i ↑i_2 * uG ↑i_1 ↑i_3)) ≤ …
  --> ⊢ (long)
  linarith
end
end

-- Module Main
def Main.Facts : Prop :=
  (((-(97.4524 : ℝ)) < Numerics.«lE») ∧ (Numerics.«uE» < (-(93.9335 : ℝ)))) ∧
  True
theorem Facts.Cr (h : _root_.Facts) : Cr.Facts :=
  ⟨h.1, h.2.1, h.2.2.1, h.2.2.2.1, trivial⟩
theorem Facts.Ra (h : _root_.Facts) : Ra.Facts :=
  ⟨h.2.2.2.2.1, trivial⟩
theorem Facts.Up (h : _root_.Facts) : Up.Facts :=
  ⟨h.2.2.2.2.2.1, h.2.2.2.2.2.2.1, h.2.2.2.2.2.2.2.1, h.2.2.2.2.2.2.2.2.1, trivial⟩
theorem Facts.St (h : _root_.Facts) : St.Facts :=
  ⟨h.2.2.2.2.2.2.2.2.2.1, h.2.2.2.2.2.2.2.2.2.2.1, h.2.2.2.2.2.2.2.2.2.2.2.1, h.2.2.2.2.2.2.2.2.2.2.2.2.1, trivial⟩
theorem Facts.No (h : _root_.Facts) : No.Facts :=
  ⟨h.2.2.2.2.2.2.2.2.2.2.2.2.2.1, h.2.2.2.2.2.2.2.2.2.2.2.2.2.2.1, h.2.2.2.2.2.2.2.2.2.2.2.2.2.2.2.1, trivial⟩
theorem Facts.Fi (h : _root_.Facts) : Fi.Facts := …  -- left out, as it's much like another proof
theorem Facts.Main (h : _root_.Facts) : Main.Facts :=
  ⟨h.2.2.2.2.2.2.2.2.2.2.2.2.2.2.2.2.2.2.2.2.2.1, trivial⟩
section
theorem main : Facts → Claim (-97.4524) ∧ ¬Claim (-93.9335) := fun h => by
  --> ⊢ Claim (-97.4524) ∧ ¬Claim (-93.9335)
  have L := lower_ok h.Cr h.Ra h.St h.No h.Fi
  --> L : ∀ E ∈ MS, Numerics.lE ≤ E
  have U := upper_ok h.Up ⟨_, L⟩
  --> U : quantity ≤ Numerics.uE
  obtain ⟨a, b⟩ := h.Main.1
  --> a : -97.4524 < Numerics.lE;  b : Numerics.uE < -93.9335
  have l : Numerics.lE ≤ quantity := le_csInf (MS_ne (by linarith only [U, b])) L
  unfold Claim; /-> ⊢ -97.4524 ≤ quantity ∧ ¬-93.9335 ≤ quantity -/ constructor <;> linarith only [a, b, l, U]
end
```
